# Effect of the nuclear size in H₂SF⁺: bounds proved in Lean

## Problem

I want rigorous lower and upper bounds on the rise in the ground-state energy of the ion H₂SF⁺ (SMILES [FH+]S) when its sulfur nucleus at (-1.376, 0.182, 0) is a uniformly charged ball of radius 0.000072 bohr instead of a point, in hartree. The Hamiltonian is the nonrelativistic Coulomb one, with fixed nuclei. The Lean file below gives their positions in bohr. No other nucleus changes from a point. Each energy is the infimum over states of every spin.

## Result

The exact value is between 0 and 0.00035428646.

## The claim in Lean 4

```lean
import Mathlib

open MeasureTheory

abbrev Space := EuclideanSpace ℝ (Fin 3)

/-- `N` quantum particles: their masses, their potential energy, and a condition on their wave function. -/
structure Particles (N : ℕ) where
  mass : Fin N → ℝ
  potential : (Fin N → Space) → ℝ
  Allowed : ((Fin N → Space) → ℝ) → Prop

def Particles.IsState {N : ℕ} (S : Particles N) (ψ : (Fin N → Space) → ℝ) : Prop :=
  ContDiff ℝ (⊤ : ℕ∞) ψ ∧ HasCompactSupport ψ ∧ S.Allowed ψ ∧ ∫ x, ψ x ^ 2 = 1

noncomputable def kinetic {N : ℕ} (mass : Fin N → ℝ) (ψ : (Fin N → Space) → ℝ)
    (x : Fin N → Space) : ℝ :=
  ∑ i, ∑ k, fderiv ℝ ψ x (Pi.single i (EuclideanSpace.single k 1)) ^ 2 / (2 * mass i)

noncomputable def Particles.energy {N : ℕ} (S : Particles N) (ψ : (Fin N → Space) → ℝ) : ℝ :=
  ∫ x, (kinetic S.mass ψ x + S.potential x * ψ x ^ 2)

noncomputable def Particles.groundEnergy {N : ℕ} (S : Particles N) : ℝ :=
  sInf (S.energy '' {ψ | S.IsState ψ})

/-- The Pauli principle for electrons, of which the first `up` have spin up and the rest spin down. -/
def Pauli {N : ℕ} (up : ℕ) (ψ : (Fin N → Space) → ℝ) : Prop :=
  ∀ i j : Fin N, i ≠ j → (i.val < up ↔ j.val < up) → ∀ x, ψ (x ∘ Equiv.swap i j) = -ψ x

/-- The Coulomb energy of electrons at `x`, among nuclei given as (charge, position). -/
noncomputable def coulomb {N : ℕ} (nuclei : List (ℝ × Space)) (x : Fin N → Space) : ℝ :=
  ∑ i, ((∑ j ∈ Finset.Iio i, 1 / ‖x i - x j‖) - (nuclei.map fun n => n.1 / ‖x i - n.2‖).sum)

/-- The Coulomb repulsion of the nuclei, with each pair counted once. -/
noncomputable def nuclearRepulsion : List (ℝ × Space) → ℝ
  | [] => 0
  | n :: rest => (rest.map fun m => n.1 * m.1 / ‖n.2 - m.2‖).sum + nuclearRepulsion rest

/-- `N` electrons, `up` of them with spin up, among fixed nuclei. -/
noncomputable def molecule (N up : ℕ) (nuclei : List (ℝ × Space)) : Particles N where
  mass _ := 1
  potential x := coulomb nuclei x + nuclearRepulsion nuclei
  Allowed := Pauli up

/-- The same particles, with a further condition on their wave function. -/
def Particles.restrict {N : ℕ} (S : Particles N) (P : ((Fin N → Space) → ℝ) → Prop) : Particles N :=
  { S with Allowed := fun ψ => S.Allowed ψ ∧ P ψ }

/-- The same particles, with `V` added to their potential energy. -/
def Particles.perturb {N : ℕ} (S : Particles N) (V : (Fin N → Space) → ℝ) : Particles N :=
  { S with potential := fun x => S.potential x + V x }

/-- The energy levels, by the min-max principle. They are counted from 0, with multiplicity. -/
noncomputable def Particles.level {N : ℕ} (S : Particles N) (k : ℕ) : ℝ :=
  sInf {E | ∃ ψ : Fin (k + 1) → (Fin N → Space) → ℝ, ∀ c : Fin (k + 1) → ℝ, ∑ a, c a ^ 2 = 1 →
    S.IsState (∑ a, c a • ψ a) ∧ S.energy (∑ a, c a • ψ a) ≤ E}

noncomputable def mean {N : ℕ} (f ψ : (Fin N → Space) → ℝ) : ℝ :=
  ∫ x, f x * ψ x ^ 2

/-- The value of `A` in the ground state, or its least value if there are several: the lower limit of
`A ψ` as the energy of `ψ` tends to the lowest. -/
noncomputable def Particles.groundValue {N : ℕ} (S : Particles N) (A : ((Fin N → Space) → ℝ) → ℝ) : ℝ :=
  sSup {a | ∃ ε > 0, ∀ ψ, S.IsState ψ → S.energy ψ ≤ S.groundEnergy + ε → a ≤ A ψ}

/-- The change in the energy of electrons at `x` when a point charge `Z` at `p` is spread evenly over a
ball of radius `a`. -/
noncomputable def spreadCharge {N : ℕ} (Z : ℝ) (p : Space) (a : ℝ) (x : Fin N → Space) : ℝ :=
  ∑ i, if ‖x i - p‖ < a then Z / ‖x i - p‖ - Z * (3 * a ^ 2 - ‖x i - p‖ ^ 2) / (2 * a ^ 3) else 0

noncomputable def nuclei : List (ℝ × Space) :=
  [(9, !₂[2.221, -0.169, 0]), (16, !₂[-1.376, 0.182, 0]), (1, !₂[3.644, 0.976, 0]),
   (1, !₂[-1.624, -2.36, 0])]

noncomputable def quantity : ℝ :=
  ((molecule 26 13 nuclei).perturb (spreadCharge 16 !₂[-1.376, 0.182, 0] 0.000072)).groundEnergy
    - (molecule 26 13 nuclei).groundEnergy

def Claim (bound : ℝ) : Prop :=
  bound ≤ quantity
```

## Numerical facts

These assertions were checked in ball arithmetic. The proof assumes them, as the proposition `Facts` about exact real numbers, with their definitions in the namespace `Numerics`. A body of `...` stands for an array in the certificate.

```python
def rr(i: Nat) -> Real: ...
def g2(i: Nat) -> Real: ...
def x1(i: Nat) -> Real: ...
def g1l(i: Nat) -> Real: ...
def g1h(i: Nat) -> Real: ...
def gl(i: Nat) -> Real: ...
def gh(i: Nat) -> Real: ...
def xl(i: Nat) -> Real: ...
def xh(i: Nat) -> Real: ...
def rho(i: Nat) -> Real: ...
def blk(i: Nat) -> Nat: ...
def Gl(i: Nat) -> Real: ...
def Gh(i: Nat) -> Real: ...
def Xl(i: Nat) -> Real: ...
def top(i: Nat) -> Real: ...
def near(i: Nat) -> Real: ...
def f0(i: Nat, k: Nat) -> Real: ...
def f1(i: Nat, k: Nat) -> Real: ...
def f2(i: Nat, k: Nat) -> Real: ...
def cc(i: Nat) -> Real: ...
def mu() -> Real: ...
def ap(i: Nat) -> Real: ...
def aa(i: Nat) -> Real: ...
def bb(k: Nat, i: Nat) -> Real: ...
def ww(k: Nat, i: Nat) -> Real: ...
def ee(k: Nat, i: Nat) -> Real: ...
nn = 214000
mm = 2400
def ds(i: Nat) -> Real:
    return rr(i+1)**2 - rr(i)**2
def mg(i: Nat) -> Real:
    return min(gl(i), gl(i+1))
def Mg(i: Nat) -> Real:
    return max(gh(i), gh(i+1))
def mx(i: Nat) -> Real:
    return min(xl(i), xl(i+1))
def Mx(i: Nat) -> Real:
    return max(xh(i), xh(i+1))
assert rr(0) == 0 and rr(nn) < 2.551 and 0 <= mu() and all(rr(i) < rr(i+1) for i in range(nn))
assert g2(nn) == 0 and x1(nn) == 0 and g1l(nn) == 0 and g1h(nn) == 0 and gl(nn) == 0 and gh(nn) == 0 and xl(nn) == 0 and xh(nn) == 0
assert all(0 <= g2(i) and 0 <= g1l(i) and 0 <= gl(i) and 0 <= xl(i) for i in range(nn+1))
assert all(g1l(i) <= g1l(i+1) + min(g2(i), g2(i+1))*ds(i) and g1h(i+1) + max(g2(i), g2(i+1))*ds(i) <= g1h(i) for i in range(nn))
assert all(gl(i) <= gl(i+1) + min(g1l(i), g1l(i+1))*ds(i) and gh(i+1) + max(g1h(i), g1h(i+1))*ds(i) <= gh(i) for i in range(nn))
assert all(xl(i) <= xl(i+1) + min(x1(i), x1(i+1))*ds(i) and xh(i+1) + max(x1(i), x1(i+1))*ds(i) <= xh(i) for i in range(nn))
@table(nn)
def Dl(i: Nat) -> Real:
    return mg(i) - 2*rr(i+1)**2*max(g1h(i), g1h(i+1))
assert all(blk(i) < mm and 0 <= rho(blk(i)) and rho(blk(i)) <= rr(i) and rr(i+1) <= rho(blk(i)+1) and Gl(blk(i)) <= mg(i)*rr(i) and Mg(i)*rr(i+1) <= Gh(blk(i)) and Xl(blk(i)) <= mx(i) for i in range(nn))

# One-electron inequality
@table(mm)
def vv(i: Nat) -> Real:
    return sum(cc(k)*f0(i,k) - (f0(i,k)**2 + f1(i,k)**2 + f2(i,k)**2*2/3)/2 for k in range(7))
def Vb(A: Real, B: Real, l: Real, h: Real) -> Real:
    w = max(l, min(h, sqrt((A+1e-20)/(3*B+1e-20))))
    return max((A-3*B*w**2)*l, (A-3*B*w**2)*h) + 2*B*w**3
def Vo(D: Real, i: Nat) -> Real:
    return Vb(Mg(i)/2+Mx(i), mg(i)*(D**2-rr(i+1)**2)/2, 1/(D+rr(i+1)), 1/(D-rr(i+1)))
def shape(y: Real) -> Real:
    return (1-y)*(1-y)*(2+y)/2
def lo(i: Nat, t: Real) -> Real:
    return min(t*rr(i)**2, t*rr(i+1)**2)
@table(nn)
def qq(i: Nat) -> Real:
    return lo(i, vv(blk(i)) + mu() - 9*Vo(sqrt(13.06161),i) - Vo(sqrt(25.830836),i) - Vo(sqrt(6.523268),i)) - 16*rr(i+1)*(Mg(i)+Mx(i)+60281000*shape(min(1,rr(i)/0.000072)))
@table(nn)
def PP(i: Nat) -> Real:
    return Dl(i) + mx(i)/2 + 0.00001/4
@table(nn, 2)
def cb(i: Nat, c: Nat) -> Real:
    return lo(i, 2*rr(i)**2*min(g2(i),g2(i+1)) - 5*max(g1h(i),g1h(i+1)) - max(x1(i),x1(i+1)))/2 if c == 0 else -lo(i, 5*min(g1l(i),g1l(i+1)) + min(x1(i),x1(i+1)) - 2*rr(i+1)**2*max(g2(i),g2(i+1)))/2
def sl(i: Nat, u: Real, v: Real) -> Real:
    return (v-u)/(rr(i+1)-rr(i))
def Mp(i: Nat, j: Nat, c: Real, k: Nat, l: Nat) -> Real:
    return PP(i) if k+l == 0 else c-ap(j) if k+l == 1 else qq(i)+2*mg(i)+mx(i)-ap(j)-rr(j)*sl(i,ap(i),ap(i+1))
def em(k: Nat, l: Nat, i: Nat) -> Real:
    return ee(k*k//2+l*l//2+(1 if k == 2 or l == 2 else 0)+k%2+l%2, i)
def Ms(i: Nat, j: Nat, c: Real, r: Real, s: Real, u: Nat, k: Nat, l: Nat) -> Real:
    return (0 if l < k else (PP(i) if l == 0 else 2*(c-aa(j)) if l == 1 else -2*bb(l-2,j)) if k == 0
      else (qq(i)-aa(j)-rr(j)*sl(i,aa(i),aa(i+1))-2*r*s*sum(bb(t,j)*ww(t,u) for t in range(3)) if l == 1
        else -2*(bb(l-2,j)+rr(j)*sl(i,bb(l-2,i),bb(l-2,i+1))+s*sum(em(l-2,t,j)*ww(t,u) for t in range(3)))) if k == 1
      else -(1 if k == l else 2)*sl(i,em(k-2,l-2,i),em(k-2,l-2,i+1)))
assert ap(nn) == 0 and aa(nn) == 0 and all(bb(k,nn) == 0 and ww(k,nn) == 0 for k in range(3)) and all(em(k,l,nn) == (-1 if k == l else 0) for k in range(3) for l in range(3))
assert all(psd(2, lambda k, l: Mp(i,i+j,cb(i,c),k,l)) for i in range(nn) for j in range(2) for c in range(2))
assert all(psd(5, lambda k, l: Ms(i,i+j,cb(i,c),rr(i+r),rr(i+s)**2,i+u,k,l)) for i in range(nn) for j in range(2) for c in range(2) for r in range(2) for s in range(2) for u in range(2))
def nw(k: Nat) -> Real:
    return sum(rr(i+1)**2*max(ww(k,i)**2,ww(k,i+1)**2)*(rr(i+1)-rr(i)) for i in range(nn))
assert show((2*sum(nw(k) for k in range(3)) + 26*(mu()+0.00729) + sum(cc(k)**2 for k in range(7))/2 + 338/32)/60281000) < 0.00035428646

# Two-electron inequality
assert all(rr(i+1) < rho(I) or top(I) < rr(i) or near(I) <= Dl(i) for I in range(mm) for i in range(nn))
def sA(I: Nat, J: Nat) -> Real:
    return Xl(I)+Xl(J)+0.00002+(near(I) if rho(J+1) <= top(I) else min((Gl(J)-Gh(I))/(rho(J)-rho(I+1)), (Gl(J)-Gh(I))/(rho(J+1)-rho(I))))
@table(257)
def tt(k: Nat) -> Real:
    return (k/256)**2
@table(257)
def p1(k: Nat) -> Real:
    return 1-2*tt(k)
@table(257)
def p2(k: Nat) -> Real:
    return p1(k)**2-1/3
def ang(A: Real, B: Real, d: Real, D: Real, s: Real, S: Real, a: Real, b: Real, c: Real, k: Nat) -> Real:
    M = max(0, a+max(b*p1(k),b*p1(k+1))+max(c*p2(k),c*p2(k+1))+abs(c)*(tt(k+1)-tt(k))**2)*sqrt(D+tt(k+1)*(S-D))
    u = min((A-M)*d, (A-M)*D)
    v = min((B-M)*s, (B-M)*S)
    return max(min(A,B)-M, u+min((v-u)*tt(k), (v-u)*tt(k+1)))
def angs(A: Real, B: Real, d: Real, D: Real, s: Real, S: Real, a: Real, b: Real, c: Real) -> Nat:
    return sum(0 if 0 <= ang(A,B,d,D,s,S,a,b,c,k) else 1 for k in range(256))
assert all(rho(J+1) < rho(I) or ((rho(J+1) <= top(I) or rho(I+1) < rho(J)) and 0 <= sA(I,J) and 0 < rho(I+1)+rho(J+1) and angs(sA(I,J), Xl(I)+Xl(J)+0.00002+(Gl(I)+Gl(J))/(rho(I+1)+rho(J+1)), max(0,rho(J)-rho(I+1))**2, (rho(J+1)-rho(I))**2, (rho(I)+rho(J))**2, (rho(I+1)+rho(J+1))**2, sum(f0(I,k)*f0(J,k) for k in range(7))-1/32, sum(f1(I,k)*f1(J,k) for k in range(7)), sum(f2(I,k)*f2(J,k) for k in range(7))) == 0) for I in range(mm) for J in range(mm))
assert 0.000072 <= rr(nn)
```

The certificate's arrays, by value or by size: rr: 214001; g2: 214001; x1: 214001; g1l: 214001; g1h: 214001; gl: 214001; gh: 214001; xl: 214001; xh: 214001; rho: 2401; blk: 214000; Gl: 2400; Gh: 2400; Xl: 2400; top: 2400; near: 2400; f0: 2400 × 7; f1: 2400 × 7; f2: 2400 × 7; cc: 7; mu = 3.548228081101735; ap: 214001; aa: 214001; bb: 3 × 214001; ww: 3 × 214001; ee: 6 × 214001.

The calls to `show` printed:

```text
[0.0003542864591509480252982487 +/- 4.77e-30]
```

## Proof

Comments that start with `-->` or `/->` are Lean's own output: what is new in the first goal and its hypotheses before the next tactic, apart from very long entries. In them, … is a subterm that hasn't changed since that goal or hypothesis was last shown.

```lean
open MeasureTheory Set Filter Topology
open scoped RealInnerProductSpace ContDiff
set_option maxHeartbeats 2000000
noncomputable section
set_option maxRecDepth 10000
section PartA
abbrev Sph := Metric.sphere (0:Space) 1
def sg0 : Measure Sph := (volume : Measure Space).toSphere
instance : IsFiniteMeasure sg0 := by unfold sg0; infer_instance
instance : NeZero sg0 := ⟨Measure.toSphere_ne_zero _⟩
def sg : Measure Sph := (sg0 univ)⁻¹ • sg0
instance : IsProbabilityMeasure sg := by unfold sg; infer_instance
def SA : ℝ := sg0.real univ
lemma SA_pos : 0 < SA := measureReal_univ_pos
def Av (f : Sph → ℝ) : ℝ := ∫ w, f w ∂sg
lemma ci {f : Sph → ℝ} (h : Continuous f := by fun_prop) : Integrable f sg :=
  h.integrable_of_hasCompactSupport (.of_compactSpace _)
lemma Av_add {f g : Sph → ℝ} (h : Continuous f) (k : Continuous g) : Av (fun w => f w + g w) = Av f + Av g := integral_add (ci h) (ci k)
lemma Av_sub {f g : Sph → ℝ} (h : Continuous f) (k : Continuous g) : Av (fun w => f w - g w) = Av f - Av g := integral_sub (ci h) (ci k)
lemma Av_mul (c : ℝ) (f : Sph → ℝ) : Av (fun w => c * f w) = c * Av f := integral_const_mul _ _
lemma Av_const (c : ℝ) : Av (fun _ => c) = c := by simp [Av]
lemma Av_mono {f g : Sph → ℝ} (l : ∀ w, f w ≤ g w) (h : Continuous f := by fun_prop) (k : Continuous g := by fun_prop) : Av f ≤ Av g := integral_mono (ci h) (ci k) l
lemma Av_congr {f g : Sph → ℝ} (l : ∀ w, f w = g w) : Av f = Av g := congrArg _ (funext l)
macro "avs" l:(Lean.Parser.Tactic.location)? : tactic => `(tactic| simp (disch := fun_prop) only [Av_add, Av_sub, Av_mul, Av_const] $[$l]?)

lemma polar {f : Space → ℝ} (hf : Integrable f) :
    IntegrableOn (fun r : ℝ => r^2 * Av fun w => f (r • w.1)) (Ioi 0) ∧
    ∫ x, f x = SA * ∫ r in Ioi (0:ℝ), r^2 * Av fun w => f (r • w.1) := by
  have mp := ((volume : Measure Space).measurePreserving_homeomorphUnitSphereProd).symm (homeomorphUnitSphereProd Space).toMeasurableEquiv
  --> mp : MeasurePreserving (⇑(homeomorphUnitSphereProd Space).toMeasurableEquiv.symm) (volume.toSphere.prod (Measure.volumeIoiPow (Module.finrank ℝ Space - 1))) (Measure.comap Subtype.val volume)
  rw [show Module.finrank ℝ Space - 1 = 2 by simp] at mp
  --> mp : MeasurePreserving … (volume.toSphere.prod (Measure.volumeIoiPow 2)) (Measure.comap Subtype.val volume)
  have ms : MeasurableSet ({0}ᶜ : Set Space) := by simp
  have h1 : Integrable (fun p : Sph × Ioi (0:ℝ) => f (p.2.1 • p.1.1)) (sg0.prod (.volumeIoiPow 2)) :=
    mp.integrable_comp_of_integrable ((integrableOn_iff_comap_subtypeVal ms).1 hf.integrableOn)
  have h2 : ∫ p : Sph × Ioi (0:ℝ), f (p.2.1 • p.1.1) ∂(sg0.prod (.volumeIoiPow 2)) = ∫ x, f x := by
    refine (mp.integral_comp' (fun x => f x.1)).trans ?_
    --> ⊢ ∫ (y : ↑{0}ᶜ), f ↑y ∂Measure.comap Subtype.val volume = ∫ (x : Space), f x
    rw [integral_subtype_comap ms, restrict_compl_singleton]
  have e (g : Sph → ℝ) : ∫ w, g w ∂sg0 = SA * Av g := by
    simp only [Av, sg, integral_smul_measure, ENNReal.toReal_inv, smul_eq_mul]
    --> ⊢ ∫ (w : ↑Sph), g w ∂sg0 = SA * ((sg0 univ).toReal⁻¹ * ∫ (w : ↑Sph), g w ∂sg0)
    exact (mul_inv_cancel_left₀ SA_pos.ne' _).symm
  constructor
  --> ⊢ IntegrableOn (fun r => r ^ 2 * Av fun w => f (r • ↑w)) (Ioi 0) volume
  · have := h1.integral_prod_right.const_mul SA⁻¹
    --> this : Integrable (fun x => SA⁻¹ * ∫ (x_1 : ↑Sph), f (↑(x_1, x).2 • ↑(x_1, x).1) ∂sg0) (Measure.volumeIoiPow 2)
    simp only [e, inv_mul_cancel_left₀ SA_pos.ne', Measure.volumeIoiPow] at this
    --> this : Integrable (fun x => Av fun x_1 => f (↑x • ↑x_1)) ((Measure.comap Subtype.val volume).withDensity fun r => ENNReal.ofReal (↑r ^ 2))
    rw [integrable_withDensity_iff_integrable_smul' (by fun_prop) (by simp)] at this
    --> this : Integrable (fun x => (ENNReal.ofReal (↑x ^ 2)).toReal • Av fun x_1 => f (↑x • ↑x_1)) (Measure.comap Subtype.val volume)
    rw [integrableOn_iff_comap_subtypeVal measurableSet_Ioi]
    --> ⊢ Integrable ((fun r => r ^ 2 * Av fun w => f (r • ↑w)) ∘ Subtype.val) (Measure.comap Subtype.val volume)
    simpa only [ENNReal.toReal_ofReal (sq_nonneg _), smul_eq_mul, Function.comp_def] using this
  --> ⊢ ∫ (x : Space), f x = SA * ∫ (r : ℝ) in Ioi 0, r ^ 2 * Av fun w => f (r • ↑w)
  · rw [← h2, integral_prod_symm _ h1]
    --> ⊢ ∫ (y : ↑(Ioi 0)), ∫ (x : ↑Sph), f (↑(x, y).2 • ↑(x, y).1) ∂sg0 ∂Measure.volumeIoiPow 2 = …
    simp only [e, integral_const_mul, Measure.volumeIoiPow]
    --> ⊢ (SA * ∫ (a : ↑(Ioi 0)), Av fun x => f (↑a • ↑x) ∂(Measure.comap Subtype.val volume).withDensity fun r => ENNReal.ofReal (↑r ^ 2)) = …
    rw [integral_withDensity_eq_integral_toReal_smul (by fun_prop) (by simp), ← integral_subtype_comap measurableSet_Ioi]
    --> ⊢ SA * ∫ (x : ↑(Ioi 0)), (ENNReal.ofReal (↑x ^ 2)).toReal • Av fun x_1 => f (↑x • ↑x_1) ∂Measure.comap Subtype.val volume = SA * ∫ (x : ↑(Ioi 0)), ↑x ^ 2 * Av fun w => f (↑x • ↑w) ∂Measure.comap Subtype.val volume
    simp only [ENNReal.toReal_ofReal (sq_nonneg _), smul_eq_mul]

lemma Av_cont {f : ℝ → Sph → ℝ} (h : Continuous fun p : ℝ × Sph => f p.1 p.2 := by fun_prop) : Continuous fun t => Av (f t) := by
  simpa [Av] using continuous_parametric_integral_of_continuous (μ := sg) (f := f) h isCompact_univ
lemma Av_der {f g : ℝ → Sph → ℝ} (d : ∀ t w, HasDerivAt (fun t => f t w) (g t w) t) (t : ℝ)
    (h : ∀ t, Continuous (f t) := by intro _; fun_prop) (k : Continuous fun p : ℝ × Sph => g p.1 p.2 := by fun_prop) :
    HasDerivAt (fun t => Av (f t)) (Av (g t)) t := by
  obtain ⟨C, hC⟩ := ((isCompact_closedBall t 1).prod isCompact_univ).exists_bound_of_continuousOn k.continuousOn
  --> C : ℝ;  hC : ∀ x ∈ Metric.closedBall t 1 ×ˢ univ, ‖g x.1 x.2‖ ≤ C
  exact (hasDerivAt_integral_of_dominated_loc_of_deriv_le (μ := sg) (F := f) (F' := g) (bound := fun _ => C) (Metric.closedBall_mem_nhds t one_pos)
    (.of_forall fun t => (h t).aestronglyMeasurable) (ci (h t)) (k.comp (Continuous.prodMk_right t)).aestronglyMeasurable
    (.of_forall fun w s hs => hC (s,w) ⟨hs, trivial⟩) (integrable_const _) (.of_forall fun w s _ => d s w)).2

lemma Av_iso (R : Space ≃ₗᵢ[ℝ] Space) (f : Space → ℝ) (hf : Continuous f) : Av (fun w => f (R w)) = Av fun w => f w := by
  let T : Sph → Sph := fun w => ⟨R w, by simp⟩
  have hT : Measurable T := Continuous.measurable (by fun_prop)
  have : sg0.map T = sg0 := by
    ext s hs
    --> s : Set ↑Sph;  hs : MeasurableSet s  ⊢ (Measure.map T sg0) s = sg0 s
    rw [Measure.map_apply hT hs, sg0, Measure.toSphere_apply' _ hs, Measure.toSphere_apply' _ (hT hs)]
    --> ⊢ ↑(Module.finrank ℝ Space) * volume (Ioo 0 1 • Subtype.val '' T ⁻¹' s) = ↑(Module.finrank ℝ Space) * volume (Ioo 0 1 • Subtype.val '' s)
    congr 1
    --> ⊢ volume (Ioo 0 1 • Subtype.val '' T ⁻¹' s) = volume (Ioo 0 1 • Subtype.val '' s)
    refine Eq.trans ?_ (R.measurePreserving.measure_preimage_emb R.toHomeomorph.measurableEmbedding _)
    --> ⊢ volume (Ioo 0 1 • Subtype.val '' T ⁻¹' s) = volume (⇑R ⁻¹' (Ioo 0 1 • Subtype.val '' s))
    congr 1; ext x; constructor
    --> x : Space  ⊢ x ∈ Ioo 0 1 • Subtype.val '' T ⁻¹' s → x ∈ ⇑R ⁻¹' (Ioo 0 1 • Subtype.val '' s)
    · rintro ⟨a, ha, _, ⟨w, hw, rfl⟩, rfl⟩; /-> a : ℝ;  ha : a ∈ Ioo 0 1;  w : ↑(Metric.sphere 0 1);  hw : w ∈ T ⁻¹' s  ⊢ (fun x1 x2 => x1 • x2) a ↑w ∈ ⇑R ⁻¹' (Ioo 0 1 • Subtype.val '' s) -/ exact ⟨a, ha, _, ⟨T w, hw, rfl⟩, by simp [T]⟩
    --> x : Space  ⊢ x ∈ ⇑R ⁻¹' (Ioo 0 1 • Subtype.val '' s) → x ∈ Ioo 0 1 • Subtype.val '' T ⁻¹' s
    · rintro ⟨a, ha, _, ⟨w, hw, rfl⟩, h⟩
      --> a : ℝ;  ha : a ∈ Ioo 0 1;  w : ↑(Metric.sphere 0 1);  hw : w ∈ s
      --> h : (fun x1 x2 => x1 • x2) a ↑w = R x
      exact ⟨a, ha, _, ⟨⟨R.symm w, by simp⟩, by simpa [T] using hw, rfl⟩, R.injective (by simpa using h)⟩
  simp only [Av, sg, integral_smul_measure]
  --> ⊢ (sg0 univ)⁻¹.toReal • ∫ (w : ↑Sph), f (R ↑w) ∂sg0 = (sg0 univ)⁻¹.toReal • ∫ (w : ↑Sph), f ↑w ∂sg0
  congr 1
  --> ⊢ ∫ (w : ↑Sph), f (R ↑w) ∂sg0 = ∫ (w : ↑Sph), f ↑w ∂sg0
  conv_rhs => rw [← this, integral_map hT.aemeasurable (Continuous.aestronglyMeasurable (by fun_prop))]

lemma inn3 (x y : Space) : ⟪x,y⟫ = x 0*y 0+x 1*y 1+x 2*y 2 := by simp [PiLp.inner_apply, Fin.sum_univ_three, mul_comm]
lemma nrm3 (x : Space) : ‖x‖^2 = x 0^2+x 1^2+x 2^2 := by rw [← real_inner_self_eq_norm_sq, inn3]; ring
lemma sph3 (w : Sph) : w.1 0^2+w.1 1^2+w.1 2^2 = 1 := by simp [← nrm3]
def Jm (a : Fin 3) : Space →L[ℝ] Space := (EuclideanSpace.proj (a+1)).smulRight (EuclideanSpace.single (a+2) (1:ℝ)) - (EuclideanSpace.proj (a+2) : Space →L[ℝ] ℝ).smulRight (EuclideanSpace.single (a+1) (1:ℝ))
def Rot (a : Fin 3) (t : ℝ) : Space →L[ℝ] Space := 1 + Real.sin t • Jm a + (1-Real.cos t) • (Jm a).comp (Jm a)
def HD (a : Fin 3) (f g : Space → ℝ) : Prop := ∀ x t, HasDerivAt (fun t => f (Rot a t x)) (g (Rot a t x)) t
lemma Rot_der (a x t) : HasDerivAt (fun t => Rot a t x) (Jm a (Rot a t x)) t := by
  refine ((((Real.hasDerivAt_sin t).smul_const (Jm a x)).const_add x).add (((Real.hasDerivAt_cos t).const_sub 1).smul_const (Jm a (Jm a x)))).congr_deriv ?_
  --> ⊢ Real.cos t • (Jm a) x + - -Real.sin t • (Jm a) ((Jm a) x) = (Jm a) ((Rot a t) x)
  ext k; /-> k : Fin 3  ⊢ (Real.cos t • (Jm a) x + - -Real.sin t • (Jm a) ((Jm a) x)).ofLp k = ((Jm a) ((Rot a t) x)).ofLp k -/ fin_cases a <;> fin_cases k <;> simp [Rot, Jm] <;> ring
lemma HD.zero {a f g} (h : HD a f g) (hf : Continuous f := by fun_prop) (hg : Continuous g := by fun_prop) : Av (fun w => g w) = 0 := by
  have d := Av_der (f := fun t w => f (Rot a t w)) (fun t w => h w t) 0 (by intro; fun_prop) (by unfold Rot; /-> ⊢ Continuous fun p => g ((1 + Real.sin p.1 • Jm a + (1 - Real.cos p.1) • Jm a ∘SL Jm a) ↑p.2) -/ fun_prop)
  --> d : HasDerivAt (fun t => Av fun w => f ((Rot a t) ↑w)) (Av fun w => g ((Rot a 0) ↑w)) 0
  have e (t) : Av (fun w => f (Rot a t w)) = Av fun w => f w :=
    Av_iso (LinearIsometry.toLinearIsometryEquiv ⟨(Rot a t).toLinearMap, fun x => by
      --> t : ℝ;  x : Space  ⊢ ‖↑(Rot a t) x‖ = ‖x‖
      rw [← sq_eq_sq₀ (norm_nonneg _) (norm_nonneg _), nrm3, nrm3]
      --> ⊢ (↑(Rot a t) x).ofLp 0 ^ 2 + (↑(Rot a t) x).ofLp 1 ^ 2 + (↑(Rot a t) x).ofLp 2 ^ 2 = x.ofLp 0 ^ 2 + x.ofLp 1 ^ 2 + x.ofLp 2 ^ 2
      have := Real.sin_sq_add_cos_sq t
      --> this : Real.sin t ^ 2 + Real.cos t ^ 2 = 1
      fin_cases a <;> simp [Rot, Jm] <;> grind⟩ rfl) f hf
  simp only [e] at d
  --> d : HasDerivAt (fun t => Av fun w => f ↑w) (Av fun w => g ((Rot a 0) ↑w)) 0
  simpa [Rot] using d.unique (hasDerivAt_const _ _)

section
open MvPolynomial
abbrev Pol := MvPolynomial (Fin 3) ℝ
def ev (p : Pol) (x : Space) : ℝ := eval (fun k => x k) p
@[fun_prop] lemma ev_c (p) : Continuous (ev p) := (MvPolynomial.continuous_eval p).comp (by fun_prop)
def Ld (a : Fin 3) (p : Pol) : Pol := X (a+1) * pderiv (a+2) p - X (a+2) * pderiv (a+1) p
def Lap (p : Pol) : Pol := -(Ld 0 (Ld 0 p) + Ld 1 (Ld 1 p) + Ld 2 (Ld 2 p))
@[simp] lemma ev_add (p q x) : ev (p+q) x = ev p x + ev q x := by simp [ev]
@[simp] lemma ev_smul (c : ℝ) (p x) : ev (c • p) x = c * ev p x := by simp [ev]
@[simp] lemma ev_zero (x) : ev 0 x = 0 := by simp [ev]
@[simp] lemma Lap_add (p q) : Lap (p+q) = Lap p + Lap q := by simp [Lap, Ld]; ring
@[simp] lemma Lap_zero : Lap 0 = 0 := by simp [Lap, Ld]
@[simp] lemma Lap_smul (c : ℝ) (p) : Lap (c • p) = c • Lap p := by simp [Lap, Ld, smul_eq_C_mul]; ring
lemma ev_HD (a p) : HD a (ev p) (ev (Ld a p)) := by
  intro x t
  --> x : Space;  t : ℝ  ⊢ HasDerivAt (fun t => ev p ((Rot a t) x)) (ev (Ld a p) ((Rot a t) x)) t
  induction p using MvPolynomial.induction_on with
  --> c : ℝ  ⊢ HasDerivAt (fun t => ev (C c) ((Rot a t) x)) (ev (Ld a (C c)) ((Rot a t) x)) t
  | C c => simpa [ev, Ld] using hasDerivAt_const t c
  --> p q : MvPolynomial (Fin 3) ℝ
  --> hp : HasDerivAt (fun t => ev p ((Rot a t) x)) (ev (Ld a p) ((Rot a t) x)) t
  --> hq : HasDerivAt (fun t => ev q ((Rot a t) x)) (ev (Ld a q) ((Rot a t) x)) t
  --> ⊢ HasDerivAt (fun t => ev (p + q) ((Rot a t) x)) (ev (Ld a (p + q)) ((Rot a t) x)) t
  | add p q hp hq => simp only [ev_add]; /-> ⊢ HasDerivAt (fun t => ev p ((Rot a t) x) + ev q ((Rot a t) x)) (ev (Ld a (p + q)) ((Rot a t) x)) t -/ exact (hp.add hq).congr_deriv (by simp [ev, Ld]; ring)
  | mul_X p k hp =>
    --> p : MvPolynomial (Fin 3) ℝ;  k : Fin 3
    --> hp : HasDerivAt (fun t => ev p ((Rot a t) x)) (ev (Ld a p) ((Rot a t) x)) t
    --> ⊢ HasDerivAt (fun t => ev (p * X k) ((Rot a t) x)) (ev (Ld a (p * X k)) ((Rot a t) x)) t
    have e (y) : ev (p * X k) y = ev p y * y k := by simp [ev]
    simp only [e]
    --> ⊢ HasDerivAt (fun t => ev p ((Rot a t) x) * ((Rot a t) x).ofLp k) (ev (Ld a (p * X k)) ((Rot a t) x)) t
    refine (hp.mul ((EuclideanSpace.proj k : Space →L[ℝ] ℝ).hasFDerivAt.comp_hasDerivAt t (Rot_der a x t))).congr_deriv ?_
    --> ⊢ ev (Ld a p) ((Rot a t) x) * (⇑(EuclideanSpace.proj k) ∘ fun t => (Rot a t) x) t + ev p ((Rot a t) x) * (EuclideanSpace.proj k) ((Jm a) ((Rot a t) x)) = ev (Ld a (p * X k)) ((Rot a t) x)
    fin_cases a <;> fin_cases k <;> simp [ev, Ld, Jm] <;> ring
lemma ibp {f : Space → ℝ} {g : Fin 3 → Space → ℝ} (h : ∀ a, HD a f (g a)) (hf : Continuous f) (hg : ∀ a, Continuous (g a)) (p) :
    Av (fun w => f w * ev (Lap p) w) = Av fun w => ∑ a, g a w * ev (Ld a p) w := by
  have k (a) := HD.zero (a := a) (f := fun x => f x * ev (Ld a p) x) (g := fun x => g a x * ev (Ld a p) x + f x * ev (Ld a (Ld a p)) x) (fun x t => (h a x t).mul (ev_HD a _ x t))
  --> k : ∀ (a : Fin 3), (Av fun w => g a ↑w * ev (Ld a p) ↑w + f ↑w * ev (Ld a (Ld a p)) ↑w) = 0
  have e (w) : f w * ev (Lap p) w = (-1) * ∑ a, f w * ev (Ld a (Ld a p)) w := by simp [Lap, ev, Fin.sum_univ_three]; /-> ⊢ f w * (-(eval fun k => w.ofLp k) (Ld 2 (Ld 2 p)) + (-(eval fun k => w.ofLp k) (Ld 1 (Ld 1 p)) + -(eval fun k => w.ofLp k) (Ld 0 (Ld 0 p)))) = -(f w * (eval fun k => w.ofLp k) (Ld 2 (Ld 2 p))) + (-(f w * (eval fun k => w.ofLp k) (Ld 1 (Ld 1 p))) + -(f w * (eval fun k => w.ofLp k) (Ld 0 (Ld 0 p)))) -/ ring
  simp only [e, Fin.sum_univ_three]
  --> ⊢ (Av fun w => -1 * (f ↑w * ev (Ld 0 (Ld 0 p)) ↑w + f ↑w * ev (Ld 1 (Ld 1 p)) ↑w + f ↑w * ev (Ld 2 (Ld 2 p)) ↑w)) = Av fun w => g 0 ↑w * ev (Ld 0 p) ↑w + g 1 ↑w * ev (Ld 1 p) ↑w + g 2 ↑w * ev (Ld 2 p) ↑w
  have k0 := k 0; have k1 := k 1; have k2 := k 2
  --> k0 : (Av fun w => g 0 ↑w * ev (Ld 0 p) ↑w + f ↑w * ev (Ld 0 (Ld 0 p)) ↑w) = 0
  --> k1 : (Av fun w => g 1 ↑w * ev (Ld 1 p) ↑w + f ↑w * ev (Ld 1 (Ld 1 p)) ↑w) = 0
  --> k2 : (Av fun w => g 2 ↑w * ev (Ld 2 p) ↑w + f ↑w * ev (Ld 2 (Ld 2 p)) ↑w) = 0
  avs at k0 k1 k2 ⊢; linarith
lemma ibp' (q p) : Av (fun w => ev q w * ev (Lap p) w) = Av fun w => ∑ a, ev (Ld a q) w * ev (Ld a p) w := ibp (fun a => ev_HD a q) (ev_c _) (fun _ => ev_c _) p
def lam (n : ℕ) : ℝ := n*(n+1)
def Eig (n : ℕ) (p : Pol) : Prop := (∀ w : Sph, ev (Lap p) w = lam n * ev p w) ∧ (n = 0 → ∃ c, ∀ w : Sph, ev p w = c)
lemma Eig.lin {n p q} (h : Eig n p) (k : Eig n q) : Eig n (p+q) := ⟨fun w => by simp [h.1 w, k.1 w]; ring, fun e => by
  --> ⊢ ∃ c, ∀ (w : ↑Sph), ev (p + q) ↑w = c
  obtain ⟨a, ha⟩ := h.2 e; obtain ⟨b, hb⟩ := k.2 e; /-> a : ℝ;  ha : ∀ (w : ↑Sph), ev p ↑w = a;  b : ℝ;  hb : ∀ (w : ↑Sph), ev q ↑w = b -/ exact ⟨a+b, fun w => by simp [ha w, hb w]⟩⟩
def EV (n : ℕ) : Submodule ℝ Pol where
  carrier := {p | Eig n p}
  add_mem' := Eig.lin
  zero_mem' := ⟨by simp, fun _ => ⟨0, by simp⟩⟩
  smul_mem' c p h := ⟨fun w => by simp [h.1 w]; ring, fun e => by obtain ⟨a, ha⟩ := h.2 e; /-> a : ℝ;  ha : ∀ (w : ↑Sph), ev p ↑w = a  ⊢ ∃ c_1, ∀ (w : ↑Sph), ev (c • p) ↑w = c_1 -/ exact ⟨c*a, fun w => by simp [ha w]⟩⟩
def VV : ℕ → Submodule ℝ Pol | 0 => EV 0 | n+1 => VV n ⊔ EV (n+1)
lemma VV_mono : Monotone VV := monotone_nat_of_le_succ fun n => le_sup_left
lemma VV_solve (m n : ℕ) (h : n < m) : ∀ q ∈ VV n, ∃ p ∈ VV n, ∀ w : Sph, ev q w = ev (Lap p) w - lam m * ev p w := by
  have k (n) (h : n < m) (q) (hq : q ∈ EV n) : ∃ p ∈ EV n, ∀ w : Sph, ev q w = ev (Lap p) w - lam m * ev p w := by
    have : lam n - lam m ≠ 0 := (sub_neg.2 (by unfold lam; gcongr)).ne
    exact ⟨(lam n - lam m)⁻¹ • q, Submodule.smul_mem _ _ hq, fun w => by simp [hq.1 w]; /-> w : ↑Sph  ⊢ ev q ↑w = (lam n - lam m)⁻¹ * (lam n * ev q ↑w) - lam m * ((lam n - lam m)⁻¹ * ev q ↑w) -/ field_simp⟩
  induction n with
  --> h : 0 < m  ⊢ ∀ q ∈ VV 0, ∃ p ∈ VV 0, ∀ (w : ↑Sph), ev q ↑w = ev (Lap p) ↑w - lam m * ev p ↑w
  | zero => exact k 0 h
  | succ n ih =>
    --> ih : n < m → ∀ q ∈ VV n, ∃ p ∈ VV n, ∀ (w : ↑Sph), ev q ↑w = ev (Lap p) ↑w - lam m * ev p ↑w
    --> h : n + 1 < m
    --> ⊢ ∀ q ∈ VV (n + 1), ∃ p ∈ VV (n + 1), ∀ (w : ↑Sph), ev q ↑w = ev (Lap p) ↑w - lam m * ev p ↑w
    intro q hq
    --> q : Pol;  hq : q ∈ VV (n + 1)
    obtain ⟨a, ha, b, hb, rfl⟩ := Submodule.mem_sup.1 hq
    --> a : Pol;  ha : a ∈ VV n;  b : Pol;  hb : b ∈ EV (n + 1);  hq : a + b ∈ VV (n + 1)
    --> ⊢ ∃ p ∈ VV (n + 1), ∀ (w : ↑Sph), ev (a + b) ↑w = ev (Lap p) ↑w - lam m * ev p ↑w
    obtain ⟨p, hp, e⟩ := ih (by omega) a ha
    --> p : Pol;  hp : p ∈ VV n;  e : ∀ (w : ↑Sph), ev a ↑w = ev (Lap p) ↑w - lam m * ev p ↑w
    obtain ⟨r, hr, f⟩ := k _ h b hb
    --> r : Pol;  hr : r ∈ EV (n + 1);  f : ∀ (w : ↑Sph), ev b ↑w = ev (Lap r) ↑w - lam m * ev r ↑w
    exact ⟨p+r, Submodule.add_mem_sup hp hr, fun w => by simp [e w, f w]; /-> w : ↑Sph  ⊢ ev (Lap p) ↑w - lam m * ev p ↑w + (ev (Lap r) ↑w - lam m * ev r ↑w) = ev (Lap p) ↑w + ev (Lap r) ↑w - lam m * (ev p ↑w + ev r ↑w) -/ ring⟩
lemma pd_comm (i j : Fin 3) (p : Pol) : pderiv i (pderiv j p) = pderiv j (pderiv i p) := by
  induction p using MvPolynomial.induction_on with
  | C c => simp
  | add p q hp hq => simp [hp, hq]
  | mul_X p k hp => simp [hp, Pi.single_apply]; split_ifs <;> (try simp) <;> ring
lemma VV_hom (n : ℕ) : ∀ p : Pol, p.IsHomogeneous n → p ∈ VV n := by
  induction n using Nat.strong_induction_on with | _ n ih =>
  --> ih : ∀ m < n, ∀ (p : Pol), IsHomogeneous p m → p ∈ VV m
  intro p hp
  --> p : Pol;  hp : IsHomogeneous p n
  cases n with
  | zero =>
    --> ih : ∀ m < 0, ∀ (p : Pol), IsHomogeneous p m → p ∈ VV m;  hp : IsHomogeneous p 0  ⊢ p ∈ VV 0
    rw [totalDegree_eq_zero_iff_eq_C.1 (Nat.le_zero.1 hp.totalDegree_le)]
    --> ⊢ C (coeff 0 p) ∈ VV 0
    exact ⟨by simp [Lap, Ld, lam], fun _ => ⟨coeff 0 p, by simp [ev]⟩⟩
  | succ n =>
    --> ih : ∀ m < n + 1, ∀ (p : Pol), IsHomogeneous p m → p ∈ VV m;  hp : IsHomogeneous p (n + 1)
    --> ⊢ p ∈ VV (n + 1)
    obtain ⟨r, hr, e⟩ := VV_solve (n+1) n (by omega) (∑ i, pderiv i (pderiv i p)) (Submodule.sum_mem _ fun i _ => VV_mono (by omega) (ih _ (by omega) _ hp.pderiv.pderiv))
    --> r : Pol;  hr : r ∈ VV n
    --> e : ∀ (w : ↑Sph), ev (∑ i, (pderiv i) ((pderiv i) p)) ↑w = ev (Lap r) ↑w - lam (n + 1) * ev r ↑w
    refine Submodule.mem_sup.2 ⟨-r, Submodule.neg_mem _ hr, p+r, ⟨fun w => ?_, by simp⟩, by ring⟩
    --> w : ↑Sph  ⊢ ev (Lap (p + r)) ↑w = lam (n + 1) * ev (p + r) ↑w
    have E := congrArg (ev · w) hp.sum_X_mul_pderiv
    --> E : ev (∑ i, X i * (pderiv i) p) ↑w = ev ((n + 1) • p) ↑w
    have F (i) := congrArg (ev · w) (hp.pderiv (i := i)).sum_X_mul_pderiv
    --> F : ∀ (i : Fin 3), ev (∑ i_1, X i_1 * (pderiv i_1) ((pderiv i) p)) ↑w = ev ((n + 1 - 1) • (pderiv i) p) ↑w
    have F0 := F 0; have F1 := F 1; have F2 := F 2
    --> F0 : ev (∑ i, X i * (pderiv i) ((pderiv 0) p)) ↑w = ev ((n + 1 - 1) • (pderiv 0) p) ↑w
    --> F1 : ev (∑ i, X i * (pderiv i) ((pderiv 1) p)) ↑w = ev ((n + 1 - 1) • (pderiv 1) p) ↑w
    --> F2 : ev (∑ i, X i * (pderiv i) ((pderiv 2) p)) ↑w = ev ((n + 1 - 1) • (pderiv 2) p) ↑w
    have : ev (Lap p) w = lam (n+1) * ev p w - (w.1 0^2+w.1 1^2+w.1 2^2) * ev (∑ i, pderiv i (pderiv i p)) w := by
      simp [Lap, Ld, ev, lam, Fin.sum_univ_three] at E F0 F1 F2 ⊢
      --> E : (↑w).ofLp 0 * (eval fun k => (↑w).ofLp k) ((pderiv 0) p) + (↑w).ofLp 1 * (eval fun k => (↑w).ofLp k) ((pderiv 1) p) + (↑w).ofLp 2 * (eval fun k => (↑w).ofLp k) ((pderiv 2) p) = (↑n + 1) * (eval fun k => (↑w).ofLp k) p
      --> F0 : (↑w).ofLp 0 * (eval fun k => (↑w).ofLp k) ((pderiv 0) ((pderiv 0) p)) + (↑w).ofLp 1 * (eval fun k => (↑w).ofLp k) ((pderiv 1) ((pderiv 0) p)) + (↑w).ofLp 2 * (eval fun k => (↑w).ofLp k) ((pderiv 2) ((pderiv 0) p)) = ↑n * (eval fun k => (↑w).ofLp k) ((pderiv 0) p)
      --> F1 : (↑w).ofLp 0 * (eval fun k => (↑w).ofLp k) ((pderiv 0) ((pderiv 1) p)) + (↑w).ofLp 1 * (eval fun k => (↑w).ofLp k) ((pderiv 1) ((pderiv 1) p)) + (↑w).ofLp 2 * (eval fun k => (↑w).ofLp k) ((pderiv 2) ((pderiv 1) p)) = ↑n * (eval fun k => (↑w).ofLp k) ((pderiv 1) p)
      --> F2 : (↑w).ofLp 0 * (eval fun k => (↑w).ofLp k) ((pderiv 0) ((pderiv 2) p)) + (↑w).ofLp 1 * (eval fun k => (↑w).ofLp k) ((pderiv 1) ((pderiv 2) p)) + (↑w).ofLp 2 * (eval fun k => (↑w).ofLp k) ((pderiv 2) ((pderiv 2) p)) = ↑n * (eval fun k => (↑w).ofLp k) ((pderiv 2) p)
      --> ⊢ (long)
      linear_combination (n+2)*E + w.1 0*F0 + w.1 1*F1 + w.1 2*F2
    simp only [Lap_add, ev_add, this, sph3, e w]; /-> ⊢ lam (n + 1) * ev p ↑w - 1 * (ev (Lap r) ↑w - lam (n + 1) * ev r ↑w) + ev (Lap r) ↑w = lam (n + 1) * (ev p ↑w + ev r ↑w) -/ ring
lemma VV_all (p : Pol) : p ∈ VV p.totalDegree := by
  have := Submodule.sum_mem (VV p.totalDegree) (t := Finset.range (p.totalDegree+1)) fun i hi => VV_mono (by simp at hi; omega) (VV_hom i _ (homogeneousComponent_isHomogeneous i p))
  --> this : ∑ i ∈ Finset.range (totalDegree p + 1), (homogeneousComponent i) p ∈ VV (totalDegree p)
  rwa [sum_homogeneousComponent] at this
lemma VV_orth {n a b} (ha : a ∈ VV n) (hb : b ∈ EV (n+1)) : Av (fun w => ev b w * ev a w) = 0 := by
  obtain ⟨p, -, e⟩ := VV_solve (n+1) n (by omega) a ha
  --> p : Pol;  e : ∀ (w : ↑Sph), ev a ↑w = ev (Lap p) ↑w - lam (n + 1) * ev p ↑w
  rw [Av_congr (g := fun w => ev b w * ev (Lap p) w - ev p w * ev (Lap b) w) fun w => by rw [e, hb.1]; /-> w : ↑Sph  ⊢ ev b ↑w * (ev (Lap p) ↑w - lam (n + 1) * ev p ↑w) = ev b ↑w * ev (Lap p) ↑w - ev p ↑w * (lam (n + 1) * ev b ↑w) -/ ring]
  --> ⊢ (Av fun w => ev b ↑w * ev (Lap p) ↑w - ev p ↑w * ev (Lap b) ↑w) = 0
  avs; rw [ibp', ibp']; /-> ⊢ ((Av fun w => ∑ a, ev (Ld a b) ↑w * ev (Ld a p) ↑w) - Av fun w => ∑ a, ev (Ld a p) ↑w * ev (Ld a b) ↑w) = 0 -/ simp only [mul_comm, sub_self]
lemma VV_inv (n) : ∀ q ∈ VV n, ∃ p ∈ VV n, ∃ c, (∀ w : Sph, ev (Lap p) w = ev q w - c) ∧ 2 * Av (fun w => ev p w * ev (Lap p) w) ≤ Av (fun w => ev q w ^2) := by
  induction n with
  | zero =>
    --> ⊢ ∀ q ∈ VV 0, ∃ p ∈ VV 0, …
    intro q hq
    --> q : Pol;  hq : q ∈ VV 0
    obtain ⟨c, hc⟩ := hq.2 rfl
    --> c : ℝ;  hc : ∀ (w : ↑Sph), ev q ↑w = c
    exact ⟨0, Submodule.zero_mem _, c, fun w => by simp [hc w], by simp [hc, Av_const, sq_nonneg]⟩
  | succ n ih =>
    --> ih : ∀ q ∈ VV n, ∃ p ∈ VV n, ∃ c, (∀ (w : ↑Sph), ev (Lap p) ↑w = ev q ↑w - c) ∧ (2 * Av fun w => ev p ↑w * ev (Lap p) ↑w) ≤ Av fun w => ev q ↑w ^ 2
    --> ⊢ ∀ q ∈ VV (n + 1), ∃ p ∈ VV (n + 1), …
    intro q hq
    --> q : Pol;  hq : q ∈ VV (n + 1)
    obtain ⟨a, ha, b, hb, rfl⟩ := Submodule.mem_sup.1 hq
    --> a : Pol;  ha : a ∈ VV n;  b : Pol;  hb : b ∈ EV (n + 1);  hq : a + b ∈ VV (n + 1)
    --> ⊢ ∃ p ∈ VV (n + 1), ∃ c, (∀ (w : ↑Sph), ev (Lap p) ↑w = ev (a + b) ↑w - c) ∧ … ≤ Av fun w => ev (a + b) ↑w ^ 2
    obtain ⟨p, hp, c, e, l⟩ := ih a ha
    --> p : Pol;  hp : p ∈ VV n;  c : ℝ;  e : ∀ (w : ↑Sph), ev (Lap p) ↑w = ev a ↑w - c
    --> l : (2 * Av fun w => ev p ↑w * ev (Lap p) ↑w) ≤ Av fun w => ev a ↑w ^ 2
    have L : 2 ≤ lam (n+1) := by have : (0:ℝ) ≤ n := by positivity
                                 simp [lam]; /-> ⊢ 2 ≤ (↑n + 1) * (↑n + 1 + 1) -/ nlinarith
    set t := (lam (n+1))⁻¹
    have ht : t * lam (n+1) = 1 := inv_mul_cancel₀ (by linarith)
    have t2 : t ≤ 1/2 := by nlinarith
    have E (w : Sph) : ev (Lap (p+t • b)) w = ev (Lap p) w + ev b w := by simp [hb.1 w, ← mul_assoc, ht]
    refine ⟨p+t • b, Submodule.add_mem_sup hp (Submodule.smul_mem _ _ hb), c, fun w => by rw [E, e]; simp; ring, ?_⟩
    --> ⊢ (2 * Av fun w => ev (p + t • b) ↑w * ev (Lap (p + t • b)) ↑w) ≤ Av fun w => ev (a + b) ↑w ^ 2
    have := Av_mono (f := fun w => 2 * (ev (p+t • b) w * ev (Lap (p+t • b)) w)) (g := fun w => 2*(ev p w * ev (Lap p) w) + ev (a+b) w^2 - ev a w^2 + 2*(ev b w*ev p w) + (2*t-2)*(ev b w*ev a w) - (2*t*c)*(ev b w*ev 1 w)) fun w => by
      --> w : ↑Sph
      --> ⊢ 2 * (ev (p + t • b) ↑w * ev (Lap (p + t • b)) ↑w) ≤ 2 * (ev p ↑w * ev (Lap p) ↑w) + ev (a + b) ↑w ^ 2 - ev a ↑w ^ 2 + 2 * (ev b ↑w * ev p ↑w) + (2 * t - 2) * (ev b ↑w * ev a ↑w) - 2 * t * c * (ev b ↑w * ev 1 ↑w)
      rw [E, e, show ev 1 w = 1 by simp [ev]]; simp; /-> ⊢ 2 * ((ev p ↑w + t * ev b ↑w) * (ev a ↑w - c + ev b ↑w)) ≤ 2 * (ev p ↑w * (ev a ↑w - c)) + (ev a ↑w + ev b ↑w) ^ 2 - ev a ↑w ^ 2 + 2 * (ev b ↑w * ev p ↑w) + (2 * t - 2) * (ev b ↑w * ev a ↑w) - 2 * t * c * ev b ↑w -/ nlinarith [sq_nonneg (ev b w)]
    --> this : (Av fun w => 2 * (ev (p + t • b) ↑w * ev (Lap (p + t • b)) ↑w)) ≤ Av fun w => 2 * (ev p ↑w * ev (Lap p) ↑w) + ev (a + b) ↑w ^ 2 - ev a ↑w ^ 2 + 2 * (ev b ↑w * ev p ↑w) + (2 * t - 2) * (ev b ↑w * ev a ↑w) - 2 * t * c * (ev b ↑w * ev 1 ↑w)
    avs at this
    --> this : (2 * Av fun w => ev (p + t • b) ↑w * ev (Lap (p + t • b)) ↑w) ≤ (((((2 * Av fun w => ev p ↑w * ev (Lap p) ↑w) + Av fun w => ev (a + b) ↑w ^ 2) - Av fun w => ev a ↑w ^ 2) + 2 * Av fun w => ev b ↑w * ev p ↑w) + (2 * t - 2) * Av fun w => ev b ↑w * ev a ↑w) - 2 * t * c * Av fun w => ev b ↑w * ev 1 ↑w
    rw [VV_orth hp hb, VV_orth ha hb, VV_orth (VV_mono (Nat.zero_le n) (VV_hom 0 1 (isHomogeneous_one _ _))) hb] at this
    --> this : … ≤ … + 2 * 0 + (2 * t - 2) * 0 - 2 * t * c * 0
    linarith
lemma poin {u : Space → ℝ} {p : Space → Space} (hu : Continuous u) (hp : Continuous p) (d : ∀ x, HasFDerivAt u (innerSL ℝ (p x)) x) (r : ℝ) :
    2 * (Av (fun w => u (r • w.1)^2) - Av (fun w => u (r • w.1))^2) ≤ r^2 * Av fun w => ‖p (r • w.1)‖^2 - ⟪p (r • w.1), w.1⟫^2 := by
  set m := Av (fun w => u (r • w.1)) with hm
  --> ⊢ 2 * ((Av fun w => u (r • ↑w) ^ 2) - m ^ 2) ≤ r ^ 2 * Av fun w => ‖p (r • ↑w)‖ ^ 2 - ⟪p (r • ↑w), ↑w⟫ ^ 2
  refine le_of_forall_pos_le_add fun ε hε => ?_
  --> ε : ℝ;  hε : 0 < ε
  --> ⊢ 2 * ((Av fun w => u (r • ↑w) ^ 2) - m ^ 2) ≤ (r ^ 2 * Av fun w => ‖p (r • ↑w)‖ ^ 2 - ⟪p (r • ↑w), ↑w⟫ ^ 2) + ε
  let A : Pol →ₐ[ℝ] C(Sph,ℝ) := aeval fun k => ⟨fun w => w.1 k, by fun_prop⟩
  have hA (q w) : A q w = ev q w := by
    induction q using MvPolynomial.induction_on with
    --> c : ℝ  ⊢ (A (C c)) w = ev (C c) ↑w
    | C c => simp [A, ev]
    --> hp✝ : Continuous p✝;  d : ∀ (x : Space), HasFDerivAt u ((innerSL ℝ) (p✝ x)) x
    --> p q : MvPolynomial (Fin 3) ℝ;  hp : (A p) w = ev p ↑w;  hq : (A q) w = ev q ↑w
    --> ⊢ (A (p + q)) w = ev (p + q) ↑w
    | add p q hp hq => simp [hp, hq]
    --> hp✝ : Continuous p✝;  d : ∀ (x : Space), HasFDerivAt u ((innerSL ℝ) (p✝ x)) x
    --> p : MvPolynomial (Fin 3) ℝ;  k : Fin 3;  hp : (A p) w = ev p ↑w  ⊢ (A (p * X k)) w = ev (p * X k) ↑w
    | mul_X p k hp => rw [map_mul, ContinuousMap.mul_apply, hp]; /-> ⊢ ev p ↑w * (A (X k)) w = ev (p * X k) ↑w -/ simp [A, ev]
  obtain ⟨⟨_, q, rfl⟩, hq⟩ := ContinuousMap.exists_mem_subalgebra_near_continuous_of_separatesPoints A.range (by
    --> ⊢ A.range.SeparatesPoints
    intro x y h
    --> x y : ↑Sph;  h : x ≠ y  ⊢ ∃ f ∈ (fun f => ⇑f) '' ↑A.range, f x ≠ f y
    obtain ⟨k, hk⟩ : ∃ k, x.1 k ≠ y.1 k := by contrapose! h; ext k; /-> h : ∀ (k : Fin 3), (↑x).ofLp k = (↑y).ofLp k;  k : Fin 3  ⊢ (↑x).ofLp k = (↑y).ofLp k -/ exact h k
    exact ⟨_, ⟨_, ⟨X k, rfl⟩, rfl⟩, by simpa [A] using hk⟩) (fun w => u (r • w.1) - m) (by fun_prop) (√(ε/2)) (by positivity)
  --> q : Pol;  hq : ∀ (x : ↑Sph), ‖↑⟨A.toRingHom q, ⋯⟩ x - (u (r • ↑x) - m)‖ < √(ε / 2)
  obtain ⟨P, -, c, e, l⟩ := VV_inv _ q (VV_all q)
  --> P : Pol;  c : ℝ;  e : ∀ (w : ↑Sph), ev (Lap P) ↑w = ev q ↑w - c
  --> l : (2 * Av fun w => ev P ↑w * ev (Lap P) ↑w) ≤ Av fun w => ev q ↑w ^ 2
  have I := ibp (f := fun x => u (r • x) - m) (g := fun a x => r * ⟪p (r • x), Jm a x⟫) (fun a x t =>
    (((d _).comp_hasDerivAt t ((Rot_der a x t).const_smul r)).sub_const m).congr_deriv (by simp)) (by fun_prop) (by intro; fun_prop) P
  --> I : (Av fun w => (u (r • ↑w) - m) * ev (Lap P) ↑w) = Av fun w => ∑ a, r * ⟪p (r • ↑w), (Jm a) ↑w⟫ * ev (Ld a P) ↑w
  rw [ibp'] at l
  --> l : (2 * Av fun w => ∑ a, ev (Ld a P) ↑w * ev (Ld a P) ↑w) ≤ Av fun w => ev q ↑w ^ 2
  have h1 := Av_mono (f := fun w => 4 * ∑ a, r * ⟪p (r • w.1), Jm a w⟫ * ev (Ld a P) w) (g := fun w => r^2*(‖p (r • w.1)‖^2 - ⟪p (r • w.1), w.1⟫^2) + 4 * ∑ a, ev (Ld a P) w * ev (Ld a P) w) fun w => by
    --> w : ↑Sph
    --> ⊢ 4 * ∑ a, r * ⟪p (r • ↑w), (Jm a) ↑w⟫ * ev (Ld a P) ↑w ≤ r ^ 2 * (‖p (r • ↑w)‖ ^ 2 - ⟪p (r • ↑w), ↑w⟫ ^ 2) + 4 * ∑ a, ev (Ld a P) ↑w * ev (Ld a P) ↑w
    have : ‖p (r • w.1)‖^2 - ⟪p (r • w.1), w.1⟫^2 = ∑ a, ⟪p (r • w.1), Jm a w⟫^2 := by
      have := sph3 w
      --> this : (↑w).ofLp 0 ^ 2 + (↑w).ofLp 1 ^ 2 + (↑w).ofLp 2 ^ 2 = 1
      rw [← mul_one (‖_‖^2), ← this]; simp only [nrm3, inn3, Fin.sum_univ_three]; simp [Jm]; ring
    simp only [this, Finset.mul_sum, ← Finset.sum_add_distrib]
    --> ⊢ ∑ i, 4 * (r * ⟪p (r • ↑w), (Jm i) ↑w⟫ * ev (Ld i P) ↑w) ≤ ∑ x, (r ^ 2 * ⟪p (r • ↑w), (Jm x) ↑w⟫ ^ 2 + 4 * (ev (Ld x P) ↑w * ev (Ld x P) ↑w))
    exact Finset.sum_le_sum fun a _ => by nlinarith only [sq_nonneg (r * ⟪p (r • w.1), Jm a w⟫ - 2*ev (Ld a P) w)]
  --> h1 : (Av fun w => 4 * ∑ a, r * ⟪p (r • ↑w), (Jm a) ↑w⟫ * ev (Ld a P) ↑w) ≤ Av fun w => r ^ 2 * (‖p (r • ↑w)‖ ^ 2 - ⟪p (r • ↑w), ↑w⟫ ^ 2) + 4 * ∑ a, ev (Ld a P) ↑w * ev (Ld a P) ↑w
  have h2 := Av_mono (f := fun w => ev q w^2 + u (r • w.1)^2 - (2*m+2*c)*u (r • w.1) + (m^2+2*c*m)) (g := fun w => 2*((u (r • w.1)-m)*ev (Lap P) w) + ε/2) fun w => by
    --> w : ↑Sph
    --> ⊢ ev q ↑w ^ 2 + u (r • ↑w) ^ 2 - (2 * m + 2 * c) * u (r • ↑w) + (m ^ 2 + 2 * c * m) ≤ 2 * ((u (r • ↑w) - m) * ev (Lap P) ↑w) + ε / 2
    have : |A q w - (u (r • w.1)-m)| < _ := hq w
    --> this : |(A q) w - (u (r • ↑w) - m)| < √(ε / 2)
    rw [Real.lt_sqrt (abs_nonneg _), sq_abs, hA] at this
    --> this : (ev q ↑w - (u (r • ↑w) - m)) ^ 2 < ε / 2
    rw [e]; /-> ⊢ … ≤ 2 * ((u (r • ↑w) - m) * (ev q ↑w - c)) + ε / 2 -/ linarith
  --> h2 : (Av fun w => ev q ↑w ^ 2 + u (r • ↑w) ^ 2 - (2 * m + 2 * c) * u (r • ↑w) + (m ^ 2 + 2 * c * m)) ≤ Av fun w => 2 * ((u (r • ↑w) - m) * ev (Lap P) ↑w) + ε / 2
  avs at h1 h2 ⊢
  --> h1 : (4 * Av fun w => …) ≤ r ^ 2 * ((Av fun w => ‖p (r • ↑w)‖ ^ 2) - Av fun w => ⟪p (r • ↑w), ↑w⟫ ^ 2) + 4 * Av fun w => …
  --> h2 : (((Av fun w => ev q ↑w ^ 2) + Av fun w => u (r • ↑w) ^ 2) - (2 * m + 2 * c) * Av fun w => u (r • ↑w)) + (m ^ 2 + 2 * c * m) ≤ (2 * Av fun w => (u (r • ↑w) - m) * ev (Lap P) ↑w) + ε / 2
  --> ⊢ … ≤ r ^ 2 * ((Av fun w => ‖p (r • ↑w)‖ ^ 2) - Av fun w => ⟪p (r • ↑w), ↑w⟫ ^ 2) + ε
  rw [← hm] at h2; /-> h2 : … - (2 * m + 2 * c) * m + (m ^ 2 + 2 * c * m) ≤ … -/ linarith
end

structure Reg (u : Space → ℝ) (p : Space → Space) : Prop where
  cu : Continuous u
  cp : Continuous p
  d : ∀ x, HasFDerivAt u (innerSL ℝ (p x)) x
  s : HasCompactSupport u
lemma Reg.ray {u p} (h : Reg u p) (r : ℝ) (w : Sph) : HasDerivAt (fun r : ℝ => u (r • w.1)) ⟪p (r • w.1), w.1⟫ r :=
  ((h.d _).comp_hasDerivAt r ((hasDerivAt_id r).smul_const w.1)).congr_deriv (by simp)
lemma Reg.d2 {u p} (h : Reg u p) (r : ℝ) : HasDerivAt (fun r : ℝ => Av fun w => u (r • w.1)^2) (2 * Av fun w => u (r • w.1) * ⟪p (r • w.1), w.1⟫) r := by
  have := h.cu; have := h.cp
  --> this✝ : Continuous u;  this : Continuous p
  rw [← Av_mul]
  --> ⊢ HasDerivAt (fun r => Av fun w => u (r • ↑w) ^ 2) (Av fun w => 2 * (u (r • ↑w) * ⟪p (r • ↑w), ↑w⟫)) r
  exact Av_der (g := fun r w => 2*(u (r • w.1) * ⟪p (r • w.1), w.1⟫)) (fun t w => ((h.ray t w).fun_pow 2).congr_deriv (by simp; ring)) r
lemma nrw {r : ℝ} (h : 0 ≤ r) (w : Sph) : ‖r • w.1‖ = r := by simp [norm_smul, h]
lemma cs_out {X} [NormedAddCommGroup X] {u : X → ℝ} (h : HasCompactSupport u) : ∃ R > 0, ∀ x ∈ tsupport u, ‖x‖ < R := h.isCompact.isBounded.exists_pos_norm_lt
lemma polar_ii {f : Space → ℝ} (hf : Integrable f) {a b : ℝ} (ha : 0 ≤ a) : IntegrableOn (fun r : ℝ => r^2 * Av fun w => f (r • w.1)) (Icc a b) :=
  (integrableOn_Icc_iff_integrableOn_Ioc).2 ((polar hf).1.mono_set fun x h => ha.trans_lt h.1)
lemma polar_ge {f : Space → ℝ} (hf : Integrable f) {R} (hR : 0 ≤ R) (h : ∀ x, R < ‖x‖ → 0 ≤ f x) : SA * ∫ r in 0..R, r^2 * Av (fun w => f (r • w.1)) ≤ ∫ x, f x := by
  rw [(polar hf).2, ← intervalIntegral.integral_interval_add_Ioi (polar hf).1 ((polar hf).1.mono_set (Ioi_subset_Ioi hR))]
  --> ⊢ … ≤ SA * ((∫ (x : ℝ) in 0..R, x ^ 2 * Av fun w => f (x • ↑w)) + ∫ (x : ℝ) in Ioi R, x ^ 2 * Av fun w => f (x • ↑w) ∂volume)
  refine mul_le_mul_of_nonneg_left (le_add_of_nonneg_right (setIntegral_nonneg measurableSet_Ioi fun r hr => mul_nonneg (sq_nonneg _) (integral_nonneg fun w => h _ ?_))) SA_pos.le
  --> r : ℝ;  hr : r ∈ Ioi R;  w : ↑Sph  ⊢ R < ‖r • ↑w‖
  rwa [nrw (hR.trans (le_of_lt hr))]
lemma polar_eq {f : Space → ℝ} (hf : Integrable f) {R} (hR : 0 ≤ R) (h : ∀ x, R < ‖x‖ → f x = 0) : ∫ x, f x = SA * ∫ r in 0..R, r^2 * Av (fun w => f (r • w.1)) := by
  refine le_antisymm ?_ (polar_ge hf hR fun x hx => (h x hx).ge)
  --> ⊢ ∫ (x : Space), f x ≤ SA * ∫ (r : ℝ) in 0..R, r ^ 2 * Av fun w => f (r • ↑w)
  simpa [Av, integral_neg] using polar_ge hf.neg hR fun x hx => by simp [h x hx]
lemma hyd {u p} (h : Reg u p) (k : ℝ) : 0 ≤ ∫ x, ‖p x‖^2 + k^2*u x^2 - 2*k*(1/‖x‖*u x^2) := by
  by_cases hf : Integrable fun x => ‖p x‖^2 + k^2*u x^2 - 2*k*(1/‖x‖*u x^2)
  swap; /-> hf : ¬Integrable (fun x => ‖p x‖ ^ 2 + k ^ 2 * u x ^ 2 - 2 * k * (1 / ‖x‖ * u x ^ 2)) volume -/ rw [integral_undef hf]
  --> hf : Integrable (fun x => ‖p x‖ ^ 2 + k ^ 2 * u x ^ 2 - 2 * k * (1 / ‖x‖ * u x ^ 2)) volume
  obtain ⟨R, hR, H⟩ := cs_out h.s
  --> R : ℝ;  hR : R > 0;  H : ∀ x ∈ tsupport u, ‖x‖ < R
  have z (x) (hx : R ≤ ‖x‖) : u x = 0 := image_eq_zero_of_notMem_tsupport fun h => (H x h).not_ge hx
  refine le_trans (mul_nonneg SA_pos.le ?_) (polar_ge hf hR.le fun x hx => by simp [z x hx.le])
  --> ⊢ 0 ≤ ∫ (r : ℝ) in 0..R, r ^ 2 * Av fun w => ‖p (r • ↑w)‖ ^ 2 + k ^ 2 * u (r • ↑w) ^ 2 - 2 * k * (1 / ‖r • ↑w‖ * u (r • ↑w) ^ 2)
  have d (r : ℝ) := (((hasDerivAt_pow 2 r).fun_mul (h.d2 r)).const_mul (-k))
  --> d : ∀ (r : ℝ), HasDerivAt (fun y => -k * (y ^ 2 * Av fun w => u (y • ↑w) ^ 2)) (-k * ((↑2 * r ^ (2 - 1) * Av fun w => u (r • ↑w) ^ 2) + r ^ 2 * (2 * Av fun w => u (r • ↑w) * ⟪p (r • ↑w), ↑w⟫))) r
  refine le_trans ?_ (intervalIntegral.sub_le_integral_of_hasDeriv_right_of_le hR.le (fun r _ => (d r).continuousAt.continuousWithinAt) (fun r _ => (d r).hasDerivWithinAt) (polar_ii hf le_rfl) fun r hr => ?_)
  --> ⊢ 0 ≤ -k * (R ^ 2 * Av fun w => u (R • ↑w) ^ 2) - -k * (0 ^ 2 * Av fun w => u (0 • ↑w) ^ 2)
  · simp [z _ (nrw hR.le _).ge, Av_const]
  --> r : ℝ;  hr : r ∈ Ioo 0 R
  --> ⊢ -k * ((↑2 * r ^ (2 - 1) * Av fun w => u (r • ↑w) ^ 2) + r ^ 2 * (2 * Av fun w => u (r • ↑w) * ⟪p (r • ↑w), ↑w⟫)) ≤ …
  have := h.cu; have := h.cp; have := hr.1
  --> this✝¹ : Continuous u;  this✝ : Continuous p;  this : 0 < r
  have l := Av_mono (f := fun w => 0) (g := fun w => ‖p (r • w.1)‖^2 + k^2*u (r • w.1)^2 + 2*k*(u (r • w.1)*⟪p (r • w.1), w.1⟫)) fun w => by
    --> w : ↑Sph  ⊢ 0 ≤ ‖p (r • ↑w)‖ ^ 2 + k ^ 2 * u (r • ↑w) ^ 2 + 2 * k * (u (r • ↑w) * ⟪p (r • ↑w), ↑w⟫)
    have := sq_nonneg ‖p (r • w.1) + (k*u (r • w.1)) • w.1‖
    --> this : 0 ≤ ‖p (r • ↑w) + (k * u (r • ↑w)) • ↑w‖ ^ 2
    rw [norm_add_sq_real] at this; simp [norm_smul, inner_smul_right, mul_pow] at this; /-> this : 0 ≤ ‖p (r • ↑w)‖ ^ 2 + 2 * (k * u (r • ↑w) * ⟪p (r • ↑w), ↑w⟫) + k ^ 2 * u (r • ↑w) ^ 2 -/ linarith
  --> l : (Av fun w => 0) ≤ Av fun w => ‖p (r • ↑w)‖ ^ 2 + k ^ 2 * u (r • ↑w) ^ 2 + 2 * k * (u (r • ↑w) * ⟪p (r • ↑w), ↑w⟫)
  simp only [nrw hr.1.le]; avs at l ⊢
  --> l : 0 ≤ ((Av fun w => ‖p (r • ↑w)‖ ^ 2) + k ^ 2 * Av fun w => u (r • ↑w) ^ 2) + 2 * k * Av fun w => u (r • ↑w) * ⟪p (r • ↑w), ↑w⟫
  --> ⊢ … ≤ r ^ 2 * (((Av fun w => ‖p (r • ↑w)‖ ^ 2) + k ^ 2 * Av fun w => u (r • ↑w) ^ 2) - 2 * k * (1 / r * Av fun w => u (r • ↑w) ^ 2))
  norm_num; field_simp; /-> ⊢ -(k * 2 * ((Av fun w => u (r • ↑w) ^ 2) + r * …)) ≤ r * … - k * 2 * Av fun w => u (r • ↑w) ^ 2 -/ nlinarith [mul_nonneg hr.1.le l]
end PartA
section PartB
abbrev Cf (n : ℕ) := Fin n → Space
variable {n : ℕ}
def ins (i : Fin (n+1)) (z : Space) (y : Cf n) : Cf (n+1) := i.insertNth z y
@[simp] lemma ins_s (i : Fin (n+1)) (z y) : ins i z y i = z := by simp [ins]
@[simp] lemma ins_o (i : Fin (n+1)) (z y j) : ins i z y (i.succAbove j) = y j := by simp [ins]
lemma ins_u (i : Fin (n+1)) (z w y) : Function.update (ins i w y) i z = ins i z y := by simp [ins]
def eI (i : Fin (n+1)) : Space × Cf n ≃ᵐ Cf (n+1) := (MeasurableEquiv.piFinSuccAbove (fun _ => Space) i).symm
lemma eI_mp (i : Fin (n+1)) : MeasurePreserving (eI i) (volume.prod volume) volume := (volume_preserving_piFinSuccAbove (fun _ => Space) i).symm
lemma ins_int (i : Fin (n+1)) {f : Cf (n+1) → ℝ} : Integrable (fun p : Space × Cf n => f (ins i p.1 p.2)) (volume.prod volume) ↔ Integrable f := (eI_mp i).integrable_comp_emb (eI i).measurableEmbedding
lemma ins_eq (i : Fin (n+1)) (f : Cf (n+1) → ℝ) : ∫ x, f x = ∫ p : Space × Cf n, f (ins i p.1 p.2) ∂(volume.prod volume) := ((eI_mp i).integral_comp' f).symm
lemma fub (i : Fin (n+1)) {f : Cf (n+1) → ℝ} (h : Integrable f) : ∫ x, f x = ∫ y, ∫ z, f (ins i z y) := by rw [ins_eq i, integral_prod_symm _ ((ins_int i).2 h)]

structure Sm {X} [NormedAddCommGroup X] [NormedSpace ℝ X] (ψ : X → ℝ) : Prop where
  d : ContDiff ℝ ∞ ψ
  s : HasCompactSupport ψ
section
variable {X : Type} [NormedAddCommGroup X] [NormedSpace ℝ X] {ψ : X → ℝ}
lemma Sm.c (h : Sm ψ) : Continuous ψ := h.d.continuous
lemma Sm.f (h : Sm ψ) (x) : HasFDerivAt ψ (fderiv ℝ ψ x) x := (h.d.differentiable (by simp) x).hasFDerivAt
lemma Sm.cf (h : Sm ψ) : Continuous (fderiv ℝ ψ) := h.d.continuous_fderiv (by simp)
lemma Sm.int [MeasureSpace X] [BorelSpace X] [IsFiniteMeasureOnCompacts (volume : Measure X)] (h : Sm ψ) {f : X → ℝ} (c : Continuous f) (z : ∀ x, ψ x = 0 → fderiv ℝ ψ x = 0 → f x = 0) : Integrable f := …  -- left out, as it's much like another proof
lemma Sm.i2 [MeasureSpace X] [BorelSpace X] [IsFiniteMeasureOnCompacts (volume : Measure X)] (h : Sm ψ) : Integrable fun x => ψ x^2 := h.int (h.c.pow 2) (by simp +contextual)
end
def Dg (ψ : Cf n → ℝ) (x : Cf n) (i : Fin n) : Space := WithLp.toLp 2 fun k => fderiv ℝ ψ x (Pi.single i (EuclideanSpace.single k 1))
lemma Dg_zero {ψ : Cf n → ℝ} {x} (h : fderiv ℝ ψ x = 0) (i) : Dg ψ x i = 0 := by ext; /-> i✝ : Fin 3  ⊢ (Dg ψ x i).ofLp i✝ = WithLp.ofLp 0 i✝ -/ simp [Dg, h]
lemma Dg_inn (ψ : Cf n → ℝ) (x i v) : ⟪Dg ψ x i, v⟫ = fderiv ℝ ψ x (Pi.single i v) := by
  have : v = ∑ k, v k • EuclideanSpace.single k (1:ℝ) := by ext k; /-> k : Fin 3  ⊢ v.ofLp k = (∑ k, v.ofLp k • EuclideanSpace.single k 1).ofLp k -/ fin_cases k <;> simp [Fin.sum_univ_three]
  conv_rhs => rw [this]
  --> ⊢ ⟪Dg ψ x i, v⟫ = (fderiv ℝ ψ x) (Pi.single i (∑ k, v.ofLp k • EuclideanSpace.single k 1))
  simp [inn3, Dg, Fin.sum_univ_three, Pi.single_add, Pi.single_smul, mul_comm]
lemma Sm.cD {ψ : Cf n → ℝ} (h : Sm ψ) (i) : Continuous fun x => Dg ψ x i := by have := h.cf; unfold Dg; /-> this : Continuous (fderiv ℝ ψ)  ⊢ Continuous fun x => WithLp.toLp 2 fun k => (fderiv ℝ ψ x) (Pi.single i (EuclideanSpace.single k 1)) -/ fun_prop
lemma Sm.iD {ψ : Cf n → ℝ} (h : Sm ψ) (i) : Integrable fun x => ‖Dg ψ x i‖^2 := h.int ((h.cD i).norm.pow 2) fun x _ h => by simp [Dg_zero h]
lemma Sm.up {ψ : Cf n → ℝ} (h : Sm ψ) (x i z) : HasFDerivAt (fun z => ψ (Function.update x i z)) (innerSL ℝ (Dg ψ (Function.update x i z) i)) z := by
  refine ((h.f _).comp z (hasFDerivAt_update x z)).congr_fderiv ?_
  --> ⊢ fderiv ℝ ψ (Function.update x i z) ∘SL ContinuousLinearMap.pi (Pi.single i (ContinuousLinearMap.id ℝ Space)) = (innerSL ℝ) (Dg ψ (Function.update x i z) i)
  ext v; simp [Dg_inn]; congr 1; funext j; by_cases e : j = i
  --> v : Space;  j : Fin n;  e : j = i
  --> ⊢ (Pi.single i (ContinuousLinearMap.id ℝ Space) j) v = Pi.single i v j
  · subst e; /-> ⊢ (Pi.single j (ContinuousLinearMap.id ℝ Space) j) v = Pi.single j v j -/ simp
  --> v : Space;  j : Fin n;  e : ¬j = i
  --> ⊢ (Pi.single i (ContinuousLinearMap.id ℝ Space) j) v = Pi.single i v j
  · simp [e]
lemma Sm.Dg_eq {ψ : Cf n → ℝ} (h : Sm ψ) {x i L} (k : HasFDerivAt (𝕜 := ℝ) (fun z => ψ (Function.update x i z)) L (x i)) (v) : ⟪Dg ψ x i, v⟫ = L v := by
  rw [k.unique (h.up x i _)]; /-> ⊢ ⟪Dg ψ x i, v⟫ = ((innerSL ℝ) (Dg ψ (Function.update x i (x i)) i)) v -/ simp
lemma Sm.reg {ψ : Cf (n+1) → ℝ} (h : Sm ψ) (i y c) : Reg (fun z => ψ (ins i (c+z) y)) (fun z => Dg ψ (ins i (c+z) y) i) := by
  have : Continuous fun z => ins i (c+z) y := by unfold ins; /-> ⊢ Continuous fun z => i.insertNth (c + z) y -/ fun_prop
  refine ⟨h.c.comp this, (h.cD i).comp this, fun z => ?_, ?_⟩
  --> z : Space  ⊢ HasFDerivAt (fun z => ψ (ins i (c + z) y)) ((innerSL ℝ) (Dg ψ (ins i (c + z) y) i)) z
  · have := (hasFDerivAt_comp_add_left c).2 (h.up (ins i 0 y) i (c+z))
    --> this : HasFDerivAt (fun x => ψ (Function.update (ins i 0 y) i (c + x))) ((innerSL ℝ) (Dg ψ (Function.update (ins i 0 y) i (c + z)) i)) z
    simpa only [ins_u] using this
  --> ⊢ HasCompactSupport fun z => ψ (ins i (c + z) y)
  · exact .intro (h.s.image (f := fun x => x i - c) (by fun_prop)) fun z hz => image_eq_zero_of_notMem_tsupport fun k => hz ⟨_, k, by simp⟩
lemma Sm.isg {ψ : Cf (n+1) → ℝ} (h : Sm ψ) (i) (c : Cf n → Space) (hc : Continuous c) : Integrable fun x => 1/‖x i - c (fun j => x (i.succAbove j))‖ * ψ x^2 := by
  have a (R : ℝ) : IntegrableOn (fun z : Space => 1/‖z‖) (Metric.ball 0 R) := by
    rw [integrableOn_fun_norm_addHaar volume (f := fun r => 1/r)]
    --> ⊢ IntegrableOn (fun y => y ^ (Module.finrank ℝ Space - 1) • (1 / y)) (Ioo 0 R) volume
    refine (continuous_id.integrableOn_Icc.mono_set Ioo_subset_Icc_self).congr_fun (fun r hr => ?_) measurableSet_Ioo
    --> r : ℝ;  hr : r ∈ Ioo 0 R  ⊢ id r = r ^ (Module.finrank ℝ Space - 1) • (1 / r)
    have := hr.1; simp; /-> this : 0 < r  ⊢ r = r ^ 2 * r⁻¹ -/ field_simp
  obtain ⟨R, hR⟩ := h.s.exists_bound_of_continuousOn (f := fun x => x i - c (fun j => x (i.succAbove j))) (by fun_prop)
  --> R : ℝ;  hR : ∀ x ∈ tsupport ψ, ‖x i - c fun j => x (i.succAbove j)‖ ≤ R
  obtain ⟨T, hT⟩ := h.s.exists_bound_of_continuousOn (f := fun x => (fun j => x (i.succAbove j) : Cf n)) (by fun_prop)
  --> T : ℝ;  hT : ∀ x ∈ tsupport ψ, ‖fun j => x (i.succAbove j)‖ ≤ T
  obtain ⟨C, hC⟩ := h.s.exists_bound_of_continuous h.c
  --> C : ℝ;  hC : ∀ (x : Cf (n + 1)), ‖ψ x‖ ≤ C
  have b := ((integrableOn_const (μ := volume) (s := Metric.closedBall (0:Cf n) T) (C := C^2) measure_closedBall_lt_top.ne).integrable_indicator measurableSet_closedBall).mul_prod ((a (R+1)).integrable_indicator measurableSet_ball)
  --> b : Integrable (fun z => (Metric.closedBall 0 T).indicator (fun x => C ^ 2) z.1 * (Metric.ball 0 (R + 1)).indicator (fun z => 1 / ‖z‖) z.2) (volume.prod volume)
  have mp := (MeasurePreserving.id (volume : Measure (Cf n))).skew_product (g := fun y (z : Space) => z - c y) (μc := volume) (μd := volume) (by fun_prop) (.of_forall fun y => map_sub_right_eq_self _ _)
  --> mp : MeasurePreserving (fun p => (id p.1, p.2 - c p.1)) (volume.prod volume) (volume.prod volume)
  rw [← ins_int i]
  --> ⊢ Integrable (fun p => 1 / ‖ins i p.1 p.2 i - c fun j => ins i p.1 p.2 (i.succAbove j)‖ * ψ (ins i p.1 p.2) ^ 2) (volume.prod volume)
  have := h.c
  --> this : Continuous ψ
  have ic : Continuous fun p : Space × Cf n => ψ (ins i p.1 p.2) := by unfold ins; /-> ⊢ Continuous fun p => ψ (i.insertNth p.1 p.2) -/ fun_prop
  simp only [ins_s, ins_o]
  --> ⊢ Integrable (fun p => 1 / ‖p.1 - c fun j => p.2 j‖ * ψ (ins i p.1 p.2) ^ 2) (volume.prod volume)
  refine (mp.integrable_comp_of_integrable b).swap.mono (Measurable.aestronglyMeasurable (.mul (by fun_prop) (ic.measurable.pow_const 2))) (.of_forall fun p => ?_)
  --> p : Space × Cf n
  --> ⊢ ‖…‖ ≤ ‖(((fun z => (Metric.closedBall 0 T).indicator (fun x => C ^ 2) z.1 * (Metric.ball 0 (R + 1)).indicator (fun z => 1 / ‖z‖) z.2) ∘ fun p => (id p.1, p.2 - c p.1)) ∘ Prod.swap) p‖
  by_cases k : ins i p.1 p.2 ∈ tsupport ψ
  --> k : ins i p.1 p.2 ∈ tsupport ψ
  · have h1 := (hR _ k).trans_lt (lt_add_one R); have h2 := hT _ k
    --> h1 : ‖ins i p.1 p.2 i - c fun j => ins i p.1 p.2 (i.succAbove j)‖ < R + 1
    --> h2 : ‖fun j => ins i p.1 p.2 (i.succAbove j)‖ ≤ T
    simp only [ins_s, ins_o] at h1 h2
    --> h1 : ‖p.1 - c fun j => p.2 j‖ < R + 1;  h2 : ‖fun j => p.2 j‖ ≤ T
    simp [indicator, h1, h2]
    --> ⊢ ‖p.1 - c fun j => p.2 j‖⁻¹ * ψ (ins i p.1 p.2) ^ 2 ≤ C ^ 2 * ‖p.1 - c p.2‖⁻¹
    rw [mul_comm, ← sq_abs]; gcongr; /-> ⊢ |ψ (ins i p.1 p.2)| ≤ C -/ exact hC _
  --> k : ins i p.1 p.2 ∉ tsupport ψ
  · simp [image_eq_zero_of_notMem_tsupport k]; /-> ⊢ 0 ≤ |(Metric.closedBall 0 T).indicator (fun x => C ^ 2) p.2| * |(Metric.ball 0 (R + 1)).indicator (fun z => ‖z‖⁻¹) (p.1 - c p.2)| -/ positivity
lemma Sm.inuc {ψ : Cf (n+1) → ℝ} (h : Sm ψ) (i c) : Integrable fun x => 1/‖x i - c‖ * ψ x^2 := h.isg i (fun _ => c) continuous_const
lemma Sm.iee {ψ : Cf (n+1) → ℝ} (h : Sm ψ) (i j) : Integrable fun x => 1/‖x i - x j‖ * ψ x^2 := by
  obtain rfl | ⟨k, rfl⟩ := Fin.eq_self_or_eq_succAbove i j
  --> ⊢ Integrable (fun x => 1 / ‖x j - x j‖ * ψ x ^ 2) volume
  · simp
  --> k : Fin n  ⊢ Integrable (fun x => 1 / ‖x i - x (i.succAbove k)‖ * ψ x ^ 2) volume
  · exact h.isg i (fun y => y k) (by fun_prop)
lemma Sm.idom {ψ : Cf (n+1) → ℝ} (h : Sm ψ) (i c) {k : Space → ℝ} (m : Measurable k) (L M : ℝ) (b : ∀ z, |k z| ≤ L/‖z-c‖ + M) : Integrable fun x => k (x i) * ψ x^2 := by
  have := h.c
  --> this : Continuous ψ
  refine (((h.inuc i c).const_mul L).add (h.i2.const_mul M)).mono' (Measurable.aestronglyMeasurable (by fun_prop)) (.of_forall fun x => ?_)
  --> x : Cf (n + 1)
  --> ⊢ ‖k (x i) * ψ x ^ 2‖ ≤ ((fun x => L * (1 / ‖x i - c‖ * ψ x ^ 2)) + fun x => M * ψ x ^ 2) x
  simp; grw [b]; apply le_of_eq; /-> ⊢ (L / ‖x i - c‖ + M) * ψ x ^ 2 = L * (‖x i - c‖⁻¹ * ψ x ^ 2) + M * ψ x ^ 2 -/ ring

def cS : Space := !₂[-1.376, 0.182, 0]
def Zs : Fin 4 → ℝ := ![16,9,1,1]
def ns : Fin 4 → Space := ![cS, !₂[2.221, -0.169, 0], !₂[3.644, 0.976, 0], !₂[-1.624, -2.36, 0]]
lemma Zs1 (a) : 1 ≤ Zs a := by fin_cases a <;> simp [Zs]
def Att (z : Space) : ℝ := ∑ a, Zs a * (1/‖z - ns a‖)
lemma Att0 (z) : 0 ≤ Att z := Finset.sum_nonneg fun a _ => by have := Zs1 a; /-> this : 1 ≤ Zs a  ⊢ 0 ≤ Zs a * (1 / ‖z - ns a‖) -/ positivity
def Ree (x : Cf n) : ℝ := ∑ i, ∑ j, 1/‖x i - x j‖
lemma Ree0 (x : Cf n) : 0 ≤ Ree x := by unfold Ree; /-> ⊢ 0 ≤ ∑ i, ∑ j, 1 / ‖x i - x j‖ -/ positivity
irreducible_def E0 : ℝ := (molecule 26 13 nuclei).groundEnergy
def E1 : ℝ := nuclearRepulsion nuclei - E0
def Pot (x : Cf n) : ℝ := Ree x/2 - ∑ i, Att (x i) + E1
def qf (x : Cf n) (u : ℝ) (p : Cf n) : ℝ := (∑ i, ‖p i‖^2)/2 + Pot x * u^2
def qd (ψ : Cf n → ℝ) (x : Cf n) : ℝ := qf x (ψ x) (Dg ψ x)
lemma Sm.iA {ψ : Cf (n+1) → ℝ} (h : Sm ψ) (i) : Integrable fun x => Att (x i) * ψ x^2 := by
  simp only [Att, Finset.sum_mul, mul_assoc]; /-> ⊢ Integrable (fun x => ∑ x_1, Zs x_1 * (1 / ‖x i - ns x_1‖ * ψ x ^ 2)) volume -/ exact integrable_finsetSum _ fun a _ => (h.inuc i _).const_mul _
lemma Sm.iW {ψ : Cf (n+1) → ℝ} (h : Sm ψ) (i) : Integrable fun x => (∑ j, 1/‖x i - x j‖) * ψ x^2 := by
  simp only [Finset.sum_mul]; /-> ⊢ Integrable (fun x => ∑ i_1, 1 / ‖x i - x i_1‖ * ψ x ^ 2) volume -/ exact integrable_finsetSum _ fun a _ => h.iee i _

/-- `f` is integrable, with integral at least `a`. -/
def Ge {X} [MeasureSpace X] (f : X → ℝ) (a : ℝ) : Prop := Integrable f ∧ a ≤ ∫ x, f x
section
variable {X : Type} [MeasureSpace X] {f g : X → ℝ} {a b : ℝ}
lemma ge0 (h : Integrable f) : Ge f (∫ x, f x) := ⟨h, le_rfl⟩
lemma gec (h : Integrable f) (c : ℝ) : Ge (fun x => c * f x) (c * ∫ x, f x) := ⟨h.const_mul c, (integral_const_mul _ _).ge⟩
lemma Ge.add (h : Ge f a) (k : Ge g b) : Ge (fun x => f x + g x) (a+b) := ⟨h.1.add k.1, by rw [integral_add h.1 k.1]; exact add_le_add h.2 k.2⟩
lemma Ge.mul (h : Ge f a) (c : ℝ) (k : 0 ≤ c := by positivity) : Ge (fun x => c * f x) (c*a) := ⟨h.1.const_mul c, by rw [integral_const_mul]; /-> ⊢ c * a ≤ c * ∫ (a : X), f a -/ exact mul_le_mul_of_nonneg_left h.2 k⟩
lemma Ge.sum {ι} [Fintype ι] {f : ι → X → ℝ} {a : ι → ℝ} (h : ∀ i, Ge (f i) (a i)) : Ge (fun x => ∑ i, f i x) (∑ i, a i) :=
  ⟨integrable_finsetSum _ fun i _ => (h i).1, by rw [integral_finsetSum _ fun i _ => (h i).1]; /-> ⊢ ∑ i, a i ≤ ∑ i, ∫ (a : X), f i a -/ exact Finset.sum_le_sum fun i _ => (h i).2⟩
lemma Ge.cg (h : Ge f a) (e : ∀ x, g x = f x) (l : b ≤ a) : Ge g b := by rw [funext e]; /-> ⊢ Ge f b -/ exact ⟨h.1, l.trans h.2⟩
lemma Ge.le (h : Ge f a) (i : Integrable g) (e : ∀ x, f x ≤ g x) : a ≤ ∫ x, g x := h.2.trans (integral_mono h.1 i e)
lemma icg (h : Integrable f) (e : ∀ x, g x = f x) : Integrable g := by rwa [funext e]
lemma isum {ι} [Fintype ι] {f : ι → X → ℝ} (h : ∀ i, Integrable (f i)) : Integrable fun x => ∑ i, f i x := integrable_finsetSum _ fun i _ => h i
end
lemma Sm.iq {ψ : Cf (n+1) → ℝ} (h : Sm ψ) : Integrable (qd ψ) :=
  icg (((((isum h.iD).add (isum h.iW)).div_const 2).sub (isum h.iA)).add (h.i2.const_mul E1)) fun x => by
    --> ⊢ qd ψ x = (((fun x => ((fun x => ∑ i, ‖Dg ψ x i‖ ^ 2) + fun x => ∑ i, (∑ j, 1 / ‖x i - x j‖) * ψ x ^ 2) x / 2) - fun x => ∑ i, Att (x i) * ψ x ^ 2) + fun x => E1 * ψ x ^ 2) x
    simp only [qd, qf, Pot, Ree, Pi.add_apply, Pi.sub_apply, ← Finset.sum_mul]; /-> ⊢ (∑ i, ‖Dg ψ x i‖ ^ 2) / 2 + ((∑ i, ∑ j, 1 / ‖x i - x j‖) / 2 - ∑ i, Att (x i) + E1) * ψ x ^ 2 = (∑ i, ‖Dg ψ x i‖ ^ 2 + (∑ i, ∑ j, 1 / ‖x i - x j‖) * ψ x ^ 2) / 2 - (∑ i, Att (x i)) * ψ x ^ 2 + E1 * ψ x ^ 2 -/ ring
lemma Sm.hy {ψ : Cf (n+1) → ℝ} (h : Sm ψ) (i) (k : ℝ) : Ge (fun x => ‖Dg ψ x i‖^2 + (27*k)^2*ψ x^2 - 2*k*(Att (x i)*ψ x^2)) 0 := by
  have H (c) (k : ℝ) : Ge (fun x => ‖Dg ψ x i‖^2 + k^2*ψ x^2 - 2*k*(1/‖x i - c‖*ψ x^2)) 0 := by
    have I : Integrable (fun x => ‖Dg ψ x i‖^2 + k^2*ψ x^2 - 2*k*(1/‖x i - c‖*ψ x^2)) := ((h.iD i).add (h.i2.const_mul _)).sub ((h.inuc i c).const_mul _)
    refine ⟨I, ?_⟩
    --> ⊢ 0 ≤ ∫ (x : Cf (n + 1)), (fun x => ‖Dg ψ x i‖ ^ 2 + k ^ 2 * ψ x ^ 2 - 2 * k * (1 / ‖x i - c‖ * ψ x ^ 2)) x
    rw [fub i I]; refine integral_nonneg fun y => ?_
    --> y : Cf n
    --> ⊢ 0 y ≤ ∫ (z : Space), ‖Dg ψ (ins i z y) i‖ ^ 2 + k ^ 2 * ψ (ins i z y) ^ 2 - 2 * k * (1 / ‖ins i z y i - c‖ * ψ (ins i z y) ^ 2)
    dsimp only; rw [← integral_add_left_eq_self _ c]; /-> ⊢ 0 y ≤ ∫ (x : Space), ‖Dg ψ (ins i (c + x) y) i‖ ^ 2 + k ^ 2 * ψ (ins i (c + x) y) ^ 2 - 2 * k * (1 / ‖ins i (c + x) y i - c‖ * ψ (ins i (c + x) y) ^ 2) ∂volume -/ simpa using hyd (h.reg i y c) k
  exact (Ge.sum fun a => (H (ns a) (27*k)).mul (Zs a/27) (by linarith [Zs1 a])).cg (fun x => by simp [Att, Fin.sum_univ_four, Zs]; ring) (by simp)
def Sf (x : Cf n) (u : ℝ) (p : Cf n) : ℝ := ∑ i, ‖p i‖^2 + (1 + ∑ i, Att (x i) + Ree x)*u^2
lemma coer : ∃ C > 0, ∀ ψ : Cf 26 → ℝ, Sm ψ → Ge (fun x => -Sf x (ψ x) (Dg ψ x)) (-4*(∫ x, qd ψ x) - C*∫ x, ψ x^2) := by
  refine ⟨1000000+4*|E1|, by positivity, fun ψ h => ?_⟩
  --> ψ : Cf 26 → ℝ;  h : Sm ψ
  --> ⊢ Ge (fun x => -Sf x (ψ x) (Dg ψ x)) ((-4 * ∫ (x : Cf 26), qd ψ x) - (1000000 + 4 * |E1|) * ∫ (x : Cf 26), ψ x ^ 2)
  have I : Integrable fun x => -Sf x (ψ x) (Dg ψ x) := icg ((((isum h.iD).add (isum h.iW)).add (isum h.iA)).add h.i2).neg fun x => by
    --> x : Cf 26
    --> ⊢ -Sf x (ψ x) (Dg ψ x) = (-((((fun x => ∑ i, ‖Dg ψ x i‖ ^ 2) + fun x => ∑ i, (∑ j, 1 / ‖x i - x j‖) * ψ x ^ 2) + fun x => ∑ i, Att (x i) * ψ x ^ 2) + fun x => ψ x ^ 2)) x
    simp only [Sf, Ree, Pi.add_apply, Pi.neg_apply, ← Finset.sum_mul]; /-> ⊢ -(∑ i, ‖Dg ψ x i‖ ^ 2 + (1 + ∑ i, Att (x i) + ∑ i, ∑ j, 1 / ‖x i - x j‖) * ψ x ^ 2) = -(∑ i, ‖Dg ψ x i‖ ^ 2 + (∑ i, ∑ j, 1 / ‖x i - x j‖) * ψ x ^ 2 + (∑ i, Att (x i)) * ψ x ^ 2 + ψ x ^ 2) -/ ring
  refine ⟨I, le_trans (by simp; linarith) ((((gec h.iq (-4)).add (gec h.i2 (-(1000000+4*|E1|)))).add (Ge.sum fun i => h.hy i (5/2))).le I fun x => ?_)⟩
  --> x : Cf (25 + 1)
  --> ⊢ -4 * qd ψ x + -(1000000 + 4 * |E1|) * ψ x ^ 2 + ∑ i, (‖Dg ψ x i‖ ^ 2 + (27 * (5 / 2)) ^ 2 * ψ x ^ 2 - 2 * (5 / 2) * (Att (x i) * ψ x ^ 2)) ≤ -Sf x (ψ x) (Dg ψ x)
  simp only [qd, qf, Pot, Sf, Finset.sum_add_distrib, Finset.sum_sub_distrib, ← Finset.mul_sum, ← Finset.sum_mul, Finset.sum_const]
  --> ⊢ -4 * ((∑ i, ‖Dg ψ x i‖ ^ 2) / 2 + (Ree x / 2 - ∑ i, Att (x i) + E1) * ψ x ^ 2) + -(1000000 + 4 * |E1|) * ψ x ^ 2 + (∑ i, ‖Dg ψ x i‖ ^ 2 + (27 * (5 / 2)) ^ 2 * Finset.univ.card • ψ x ^ 2 - 2 * (5 / 2) * ((∑ i, Att (x i)) * ψ x ^ 2)) ≤ -(∑ i, ‖Dg ψ x i‖ ^ 2 + (1 + ∑ i, Att (x i) + Ree x) * ψ x ^ 2)
  have := Ree0 x; have := neg_abs_le E1; norm_num; /-> this✝ : 0 ≤ Ree x;  this : -|E1| ≤ E1  ⊢ -(4 * …) + (-(4 * |E1|) + -1000000) * ψ x ^ 2 + (∑ i, ‖Dg ψ x i‖ ^ 2 + 18225 / 4 * (26 * ψ x ^ 2) - 5 * ((∑ i, Att (x i)) * ψ x ^ 2)) + ∑ i, ‖Dg ψ x i‖ ^ 2 ≤ -((1 + ∑ i, Att (x i) + Ree x) * ψ x ^ 2) -/ nlinarith [sq_nonneg (ψ x)]
lemma half_sum (f : Fin n → Fin n → ℝ) (s : ∀ i j, f i j = f j i) (z : ∀ i, f i i = 0) : ∑ i, ∑ j, f i j = 2 * ∑ i, ∑ j ∈ Finset.Iio i, f i j := by
  simp only [← Finset.filter_gt_eq_Iio, Finset.sum_filter]
  rw [two_mul]; nth_rw 3 [Finset.sum_comm]
  simp only [← Finset.sum_add_distrib]
  refine Finset.sum_congr rfl fun i _ => Finset.sum_congr rfl fun j _ => by grind
abbrev M0 := molecule 26 13 nuclei
lemma en_pt (ψ : Cf 26 → ℝ) (x) : kinetic M0.mass ψ x + M0.potential x * ψ x^2 = qd ψ x + E0*ψ x^2 := by
  have a (z) : (nuclei.map fun n => n.1/‖z - n.2‖).sum = Att z := by simp [nuclei, Att, Fin.sum_univ_four, Zs, ns, cS]; /-> ⊢ 9 / ‖z - !₂[2.221, -0.169, 0]‖ + (16 / ‖z - !₂[-1.376, 0.182, 0]‖ + (‖z - !₂[3.644, 0.976, 0]‖⁻¹ + ‖z - !₂[-1.624, -2.36, 0]‖⁻¹)) = 16 * ‖z - !₂[-1.376, 0.182, 0]‖⁻¹ + 9 * ‖z - !₂[2.221, -0.169, 0]‖⁻¹ + ‖z - !₂[3.644, 0.976, 0]‖⁻¹ + ‖z - !₂[-1.624, -2.36, 0]‖⁻¹ -/ ring
  have b := half_sum (fun i j => 1/‖x i - x j‖) (fun i j => by rw [norm_sub_rev]) (by simp)
  --> b : ∑ i, ∑ j, 1 / ‖x i - x j‖ = 2 * ∑ i, ∑ j < i, 1 / ‖x i - x j‖
  simp only [M0, molecule, kinetic, coulomb, a, qd, qf, Pot, Ree, b, E1, Finset.sum_sub_distrib, nrm3, Dg, ← Finset.sum_div, Fin.sum_univ_three]; ring
lemma Dg_mul {ψ : Cf n → ℝ} (h : Sm ψ) (c : ℝ) (x) : qd (fun x => c * ψ x) x = c^2 * qd ψ x := by
  have this (i) : Dg (fun x => c * ψ x) x i = c • Dg ψ x i := by ext; /-> i✝ : Fin 3  ⊢ (Dg (fun x => c * ψ x) x i).ofLp i✝ = (c • Dg ψ x i).ofLp i✝ -/ simp [Dg, ((h.f x).const_mul c).fderiv]
  simp [qd, qf, this, norm_smul, mul_pow, ← Finset.mul_sum]; /-> ⊢ (c ^ 2 * ∑ i, ‖Dg ψ x i‖ ^ 2) / 2 + Pot x * (c ^ 2 * ψ x ^ 2) = c ^ 2 * ((∑ i, ‖Dg ψ x i‖ ^ 2) / 2 + Pot x * ψ x ^ 2) -/ ring
lemma Sm.mul {ψ : Cf n → ℝ} (h : Sm ψ) (c : ℝ) : Sm fun x => c * ψ x := ⟨contDiff_const.mul h.d, h.s.mul_left⟩
def PV (V : Cf 26 → ℝ) : Prop := (∀ ψ : Cf 26 → ℝ, Sm ψ → Ge (fun x => V x * ψ x^2) 0)
lemma PV0 : PV 0 := fun ψ _ => by simp [Ge]
lemma M00 : M0.perturb 0 = M0 := by simp [Particles.perturb]
lemma PV.en {V} (v : PV V) {ψ} (h : Sm ψ) : (M0.perturb V).energy ψ = (∫ x, qd ψ x) + E0*(∫ x, ψ x^2) + ∫ x, V x*ψ x^2 := by
  rw [← integral_const_mul, ← integral_add h.iq (h.i2.const_mul _), ← integral_add (h.iq.fun_add (h.i2.const_mul _)) (v ψ h).1]
  --> ⊢ (M0.perturb V).energy ψ = ∫ (a : Cf (25 + 1)), qd ψ a + E0 * ψ a ^ 2 + V a * ψ a ^ 2
  simp only [← en_pt, Particles.energy, Particles.perturb, add_mul, add_assoc]
lemma Sf0 (x : Cf n) (u p) : 0 ≤ Sf x u p := by
  have := Ree0 x; have : 0 ≤ ∑ i, Att (x i) := Finset.sum_nonneg fun i _ => Att0 _
  unfold Sf; /-> ⊢ 0 ≤ ∑ i, ‖p i‖ ^ 2 + (1 + ∑ i, Att (x i) + Ree x) * u ^ 2 -/ positivity
lemma PV.var {V} (v : PV V) {ψ} (h : Sm ψ) (P : Pauli 13 ψ) : ((M0.perturb V).groundEnergy - E0) * ∫ x, ψ x^2 ≤ (∫ x, qd ψ x) + ∫ x, V x*ψ x^2 := by
  obtain ⟨C, -, hC⟩ := coer
  --> C : ℝ
  --> hC : ∀ (ψ : Cf 26 → ℝ), Sm ψ → Ge (fun x => -Sf x (ψ x) (Dg ψ x)) ((-4 * ∫ (x : Cf 26), qd ψ x) - C * ∫ (x : Cf 26), ψ x ^ 2)
  have L (ψ : Cf 26 → ℝ) (h : Sm ψ) := (hC ψ h).2.trans (integral_nonpos fun x => neg_nonpos.2 (Sf0 _ _ _))
  --> L : ∀ (ψ : Cf 26 → ℝ), Sm ψ → (-4 * ∫ (x : Cf 26), qd ψ x) - C * ∫ (x : Cf 26), ψ x ^ 2 ≤ 0
  obtain e | e := (show 0 ≤ ∫ x, ψ x^2 by positivity).eq_or_lt
  --> e : 0 = ∫ (x : Fin 26 → Space), ψ x ^ 2
  · have := L ψ h; rw [← e] at this ⊢; /-> this : (-4 * ∫ (x : Cf 26), qd ψ x) - C * 0 ≤ 0  ⊢ ((M0.perturb V).groundEnergy - E0) * 0 ≤ (∫ (x : Cf 26), qd ψ x) + ∫ (x : Cf 26), V x * ψ x ^ 2 -/ linarith [(v ψ h).2]
  --> e : 0 < ∫ (x : Fin 26 → Space), ψ x ^ 2
  have B : BddBelow ((M0.perturb V).energy '' {ψ | (M0.perturb V).IsState ψ}) := ⟨E0-C/4, by
    --> ⊢ E0 - C / 4 ∈ lowerBounds ((M0.perturb V).energy '' {ψ | (M0.perturb V).IsState ψ})
    rintro _ ⟨φ, ⟨a, b, -, c⟩, rfl⟩
    --> φ : (Fin 26 → Space) → ℝ;  a : ContDiff ℝ ∞ φ;  b : HasCompactSupport φ
    --> c : ∫ (x : Fin 26 → Space), φ x ^ 2 = 1  ⊢ E0 - C / 4 ≤ (M0.perturb V).energy φ
    have := L φ ⟨a,b⟩; rw [v.en ⟨a,b⟩]; rw [c] at this ⊢; /-> this : (-4 * ∫ (x : Cf 26), qd φ x) - C * 1 ≤ 0  ⊢ E0 - C / 4 ≤ (∫ (x : Cf 26), qd φ x) + E0 * 1 + ∫ (x : Cf 26), V x * φ x ^ 2 -/ linarith [(v φ ⟨a,b⟩).2]⟩
  obtain ⟨c, hc⟩ : ∃ c : ℝ, c^2 = (∫ x, ψ x^2)⁻¹ := ⟨_, Real.sq_sqrt (by positivity)⟩
  have : (M0.perturb V).groundEnergy ≤ _ := csInf_le B ⟨fun x => c*ψ x, ⟨(h.mul c).d, (h.mul c).s, fun i j a b x => by simp [P i j a b x], by simp [mul_pow, integral_const_mul, hc, e.ne']⟩, rfl⟩
  --> this : (M0.perturb V).groundEnergy ≤ (M0.perturb V).energy fun x => c * ψ x
  rw [v.en (h.mul c)] at this
  --> this : (M0.perturb V).groundEnergy ≤ ((∫ (x : Cf 26), qd (fun x => c * ψ x) x) + E0 * ∫ (x : Fin 26 → Space), (c * ψ x) ^ 2) + ∫ (x : Cf 26), V x * (c * ψ x) ^ 2
  simp only [Dg_mul h, mul_pow, mul_left_comm (V _), integral_const_mul, hc] at this
  --> this : (M0.perturb V).groundEnergy ≤ ((∫ (x : Fin 26 → Space), ψ x ^ 2)⁻¹ * ∫ (a : Cf 26), qd ψ a) + E0 * ((∫ (x : Fin 26 → Space), ψ x ^ 2)⁻¹ * ∫ (a : Fin 26 → Space), ψ a ^ 2) + (∫ (x : Fin 26 → Space), ψ x ^ 2)⁻¹ * ∫ (a : Cf 26), V a * ψ a ^ 2
  field_simp at this; /-> this : (M0.perturb V).groundEnergy * ∫ (x : Fin 26 → Space), ψ x ^ 2 ≤ (∫ (a : Cf 26), qd ψ a) + (∫ (x : Fin 26 → Space), ψ x ^ 2) * E0 + ∫ (a : Cf 26), V a * ψ a ^ 2 -/ linarith
lemma Qpos {ψ : Cf 26 → ℝ} (h : Sm ψ) (P : Pauli 13 ψ) : 0 ≤ ∫ x, qd ψ x := by simpa [M00, E0_def] using PV0.var h P
lemma finish {V} (v : PV V) {b : ℝ} (hb : 0 < b) (H : ∀ Δ, b ≤ Δ → (∀ ψ : Cf 26 → ℝ, Sm ψ → Pauli 13 ψ → Δ * ∫ x, ψ x^2 ≤ (∫ x, qd ψ x) + ∫ x, V x*ψ x^2) → ∃ ε > 0, ∀ ψ : Cf 26 → ℝ, Sm ψ → Pauli 13 ψ → ε * ∫ x, ψ x^2 ≤ ∫ x, qd ψ x) :
    0 ≤ (M0.perturb V).groundEnergy - M0.groundEnergy ∧ ¬ b ≤ (M0.perturb V).groundEnergy - M0.groundEnergy := by
  obtain e | e := eq_empty_or_nonempty {ψ | M0.IsState ψ}
  --> e : {ψ | M0.IsState ψ} = ∅
  · have f : {ψ | (M0.perturb V).IsState ψ} = ∅ := e
    simp [Particles.groundEnergy, e, f, hb]
  --> e : {ψ | M0.IsState ψ}.Nonempty
  rw [← E0_def]; constructor
  --> ⊢ 0 ≤ (M0.perturb V).groundEnergy - E0
  · refine sub_nonneg.2 (le_csInf (e.image _) ?_)
    --> ⊢ ∀ b ∈ (M0.perturb V).energy '' {ψ | (M0.perturb V).IsState ψ}, E0 ≤ b
    rintro _ ⟨φ, ⟨a, b, P, c⟩, rfl⟩
    --> hb : 0 < b✝;  H : ∀ (Δ : ℝ), b✝ ≤ Δ → …;  φ : (Fin 26 → Space) → ℝ;  a : ContDiff ℝ ∞ φ
    --> b : HasCompactSupport φ;  P : (M0.perturb V).Allowed φ;  c : ∫ (x : Fin 26 → Space), φ x ^ 2 = 1
    --> ⊢ E0 ≤ (M0.perturb V).energy φ
    rw [v.en ⟨a,b⟩, c]; /-> ⊢ E0 ≤ (∫ (x : Cf 26), qd φ x) + E0 * 1 + ∫ (x : Cf 26), V x * φ x ^ 2 -/ linarith [(v φ ⟨a,b⟩).2, Qpos ⟨a,b⟩ P]
  --> ⊢ ¬b ≤ (M0.perturb V).groundEnergy - E0
  intro l
  --> l : b ≤ (M0.perturb V).groundEnergy - E0  ⊢ False
  obtain ⟨ε, hε, k⟩ := H _ l fun ψ => v.var
  --> ε : ℝ;  hε : ε > 0
  --> k : ∀ (ψ : Cf 26 → ℝ), Sm ψ → Pauli 13 ψ → ε * ∫ (x : Cf 26), ψ x ^ 2 ≤ ∫ (x : Cf 26), qd ψ x
  have : E0+ε ≤ M0.groundEnergy := le_csInf (e.image _) (by
    --> ⊢ ∀ b ∈ M0.energy '' {ψ | M0.IsState ψ}, E0 + ε ≤ b
    rintro _ ⟨φ, ⟨a, b, P, c⟩, rfl⟩
    --> hb : 0 < b✝;  H : ∀ (Δ : ℝ), b✝ ≤ Δ → …;  l : b✝ ≤ (M0.perturb V).groundEnergy - E0
    --> φ : (Fin 26 → Space) → ℝ;  a : ContDiff ℝ ∞ φ;  b : HasCompactSupport φ;  P : M0.Allowed φ
    --> c : ∫ (x : Fin 26 → Space), φ x ^ 2 = 1  ⊢ E0 + ε ≤ M0.energy φ
    rw [← M00, PV0.en ⟨a,b⟩]; /-> ⊢ E0 + ε ≤ ((∫ (x : Cf 26), qd φ x) + E0 * ∫ (x : Fin 26 → Space), φ x ^ 2) + ∫ (x : Cf 26), 0 x * φ x ^ 2 -/ simpa [c, add_comm _ E0] using k φ ⟨a,b⟩ P)
  rw [← E0_def] at this; /-> this : E0 + ε ≤ E0 -/ linarith
end PartB
section PartC
variable {n : ℕ}
def pm (π : Equiv.Perm (Fin n)) : Cf n →L[ℝ] Cf n := .pi fun i => .proj (π i)
lemma Sm.perm {ψ : Cf n → ℝ} (h : Sm ψ) (π : Equiv.Perm (Fin n)) : Sm fun x : Cf n => ψ (x ∘ π) :=
  ⟨h.d.comp (pm π).contDiff, .intro (h.s.image (pm π.symm).continuous) fun x hx => image_eq_zero_of_notMem_tsupport fun k => hx ⟨_, k, by funext i; /-> i : Fin n  ⊢ (pm (Equiv.symm π)) (x ∘ ⇑π) i = x i -/ simp [pm]⟩⟩
lemma Sm.Dperm {ψ : Cf n → ℝ} (h : Sm ψ) (π : Equiv.Perm (Fin n)) (x i) : Dg (fun x => ψ (x ∘ π)) x i = Dg ψ (x ∘ π) (π.symm i) := by
  apply ext_inner_right ℝ; intro v
  --> v : Space  ⊢ ⟪Dg (fun x => ψ (x ∘ ⇑π)) x i, v⟫ = ⟪Dg ψ (x ∘ ⇑π) ((Equiv.symm π) i), v⟫
  rw [(h.perm π).Dg_eq (by simp only [Function.update_comp_equiv]; exact h.up _ _ _), ← Function.update_comp_equiv]; /-> ⊢ ((innerSL ℝ) (Dg ψ (Function.update x i (x i) ∘ ⇑π) ((Equiv.symm π) i))) v = … -/ simp
lemma Sm.Qperm {ψ : Cf n → ℝ} (h : Sm ψ) (π : Equiv.Perm (Fin n)) : ∫ x, qd (fun x => ψ (x ∘ π)) x = ∫ x, qd ψ x := by
  rw [← (volume_preserving_arrowCongr' π.symm (.refl Space) (.id _)).integral_comp' (qd ψ)]
  --> ⊢ … = ∫ (x : Fin n → Space), qd ψ ((MeasurableEquiv.arrowCongr' (Equiv.symm π) (MeasurableEquiv.refl Space)) x) ∂volume
  congr 1; funext x
  --> x : Cf n  ⊢ qd (fun x => ψ (x ∘ ⇑π)) x = …
  change _ = qd ψ (x ∘ π)
  --> ⊢ qd (fun x => ψ (x ∘ ⇑π)) x = qd ψ (x ∘ ⇑π)
  have : Ree (x ∘ π) = Ree x := Fintype.sum_equiv π _ _ fun i => Fintype.sum_equiv π _ _ fun j => rfl
  simp only [qd, qf, h.Dperm, Pot, this, Function.comp_apply]
  --> ⊢ (∑ x_1, ‖Dg ψ (x ∘ ⇑π) ((Equiv.symm π) x_1)‖ ^ 2) / 2 + (Ree x / 2 - ∑ i, Att (x i) + E1) * ψ (x ∘ ⇑π) ^ 2 = (∑ i, ‖Dg ψ (x ∘ ⇑π) i‖ ^ 2) / 2 + (Ree x / 2 - ∑ x_1, Att (x (π x_1)) + E1) * ψ (x ∘ ⇑π) ^ 2
  rw [π.symm.sum_comp (fun i => ‖Dg ψ (x ∘ π) i‖^2), Equiv.sum_comp π (fun i => Att (x i))]
lemma sep_pos {F : Cf 26 → ℝ} (h : Sm F) (i : Fin 26) (P : ∀ a b : Fin 26, a ≠ i → b ≠ i → a ≠ b → (a.val < 13 ↔ b.val < 13) → ∀ x, F (x ∘ Equiv.swap a b) = -F x)
    (S : ∀ x ∈ tsupport F, ∀ j, j ≠ i → ‖x j‖ < ‖x i‖) : 0 ≤ ∫ x, qd F x := by
  let s (j : Fin 26) : ℝ := if j = i then 1 else if (j.val < 13 ↔ i.val < 13) then -1 else 0
  let T (j : Fin 26) (x : Cf 26) := s j * F (x ∘ Equiv.swap i j)
  have hT (j) : Sm (T j) := (h.perm _).mul _
  have H : Sm fun x => ∑ j, T j x := ⟨ContDiff.sum fun j _ => (hT j).d, by
    --> ⊢ HasCompactSupport fun x => ∑ j, T j x
    rw [← Finset.sum_fn]; /-> ⊢ HasCompactSupport (∑ c, T c) -/ exact Finset.sum_induction _ HasCompactSupport (fun _ _ => .add) .zero fun j _ => (hT j).s⟩
  have p1 (a : Fin 26) (e : i ≠ a) (k : i.val < 13 ↔ a.val < 13) (x j) : T j (x ∘ Equiv.swap i a) = -T (Equiv.swap i a j) x := by
    have sa : s a = -1 := by simp [s, e.symm, k]
    have si : s i = 1 := by simp [s]
    by_cases e1 : j = i
    --> e1 : j = i
    · simp [T, e1, sa, si]
    --> e1 : ¬j = i
    by_cases e2 : j = a
    --> e2 : j = a
    · simp [T, e2, sa, si, Function.comp_def]
    --> e2 : ¬j = a
    rw [Equiv.swap_apply_of_ne_of_ne e1 e2]
    --> ⊢ T j (x ∘ ⇑(Equiv.swap i a)) = -T j x
    by_cases e3 : (j.val < 13 ↔ i.val < 13)
    --> e3 : ↑j < 13 ↔ ↑i < 13
    · simp only [T]; rw [← mul_neg, ← P j a e1 e.symm e2 (e3.trans k)]; congr 2; funext m; simp only [Function.comp]; congr 1; clear * - e e1 e2; /-> m : Fin 26  ⊢ (Equiv.swap i a) ((Equiv.swap i j) m) = (Equiv.swap i j) ((Equiv.swap j a) m) -/ grind
    --> e3 : ¬(↑j < 13 ↔ ↑i < 13)
    · simp [T, s, e1, e3]
  have Q := Qpos H (fun a b e k x => by
    --> a b : Fin 26;  e : a ≠ b;  k : ↑a < 13 ↔ ↑b < 13;  x : Fin 26 → Space
    --> ⊢ ∑ j, T j (x ∘ ⇑(Equiv.swap a b)) = -∑ j, T j x
    rw [← Finset.sum_neg_distrib]
    --> ⊢ ∑ j, T j (x ∘ ⇑(Equiv.swap a b)) = ∑ x_1, -T x_1 x
    refine Fintype.sum_equiv (Equiv.swap a b) _ _ fun j => ?_
    --> j : Fin 26  ⊢ T j (x ∘ ⇑(Equiv.swap a b)) = -T ((Equiv.swap a b) j) x
    by_cases e1 : a = i
    --> e1 : a = i
    · subst e1; /-> P : ∀ (a_1 b : Fin 26), a_1 ≠ a → b ≠ a → a_1 ≠ b → (↑a_1 < 13 ↔ ↑b < 13) → ∀ (x : Fin 26 → Space), F (x ∘ ⇑(Equiv.swap a_1 b)) = -F x;  S : ∀ x ∈ tsupport F, ∀ (j : Fin 26), j ≠ a → ‖x j‖ < ‖x a‖;  p1 : ∀ (a_1 : Fin 26), a ≠ a_1 → (↑a < 13 ↔ ↑a_1 < 13) → ∀ (x : Fin 26 → Space) (j : Fin 26), T j (x ∘ ⇑(Equiv.swap a a_1)) = -T ((Equiv.swap a a_1) j) x -/ exact p1 b e k x j
    --> e1 : ¬a = i
    by_cases e2 : b = i
    --> e2 : b = i
    · subst e2; rw [Equiv.swap_comm]; /-> P : ∀ (a b_1 : Fin 26), a ≠ b → b_1 ≠ b → a ≠ b_1 → (↑a < 13 ↔ ↑b_1 < 13) → ∀ (x : Fin 26 → Space), F (x ∘ ⇑(Equiv.swap a b_1)) = -F x;  S : ∀ x ∈ tsupport F, ∀ (j : Fin 26), j ≠ b → ‖x j‖ < ‖x b‖;  p1 : ∀ (a : Fin 26), b ≠ a → (↑b < 13 ↔ ↑a < 13) → ∀ (x : Fin 26 → Space) (j : Fin 26), T j (x ∘ ⇑(Equiv.swap b a)) = -T ((Equiv.swap b a) j) x;  e1 : ¬a = b  ⊢ T j (x ∘ ⇑(Equiv.swap b a)) = -T ((Equiv.swap b a) j) x -/ exact p1 a e.symm k.symm x j
    --> e2 : ¬b = i
    have : s (Equiv.swap a b j) = s j := by simp only [s]; clear * - e1 e2 k; /-> ⊢ (if (Equiv.swap a b) j = i then 1 else if ↑((Equiv.swap a b) j) < 13 ↔ ↑i < 13 then -1 else 0) = if j = i then 1 else if ↑j < 13 ↔ ↑i < 13 then -1 else 0 -/ grind
    simp only [T, this]; rw [← mul_neg, ← P a b e1 e2 e k]; congr 2; funext m; simp only [Function.comp]; congr 1; clear * - e e1 e2; /-> m : Fin 26  ⊢ (Equiv.swap a b) ((Equiv.swap i j) m) = (Equiv.swap i ((Equiv.swap a b) j)) ((Equiv.swap a b) m) -/ grind)
  --> Q : 0 ≤ ∫ (x : Cf 26), qd (fun x => ∑ j, T j x) x
  have E (x) : qd (fun x => ∑ j, T j x) x = ∑ j, qd (T j) x := by
    obtain ⟨k, hk⟩ := Finite.exists_max fun j => ‖x j‖
    --> k : Fin 26;  hk : ∀ (x_1 : Fin 26), ‖x x_1‖ ≤ ‖x k‖
    have z (j) (e : j ≠ k) : x ∉ tsupport (T j) := fun m => by
      --> j : Fin 26;  e : j ≠ k;  m : x ∈ tsupport (T j)  ⊢ False
      have := S _ (tsupport_comp_subset_preimage F (pm (Equiv.swap i j)).continuous (tsupport_mul_subset_right m)) (Equiv.swap i j k) (by clear * - e; /-> ⊢ (Equiv.swap i j) k ≠ i -/ grind)
      --> this : ‖(pm (Equiv.swap i j)) x ((Equiv.swap i j) k)‖ < ‖(pm (Equiv.swap i j)) x i‖
      simp [pm] at this; /-> this : ‖x k‖ < ‖x j‖ -/ exact (hk j).not_gt this
    have z1 (j e) := image_eq_zero_of_notMem_tsupport (z j e)
    --> z1 : ∀ (j : Fin 26), j ≠ k → T j x = 0
    have z2 (j e) := fderiv_of_notMem_tsupport ℝ (z j e)
    --> z2 : ∀ (j : Fin 26), j ≠ k → fderiv ℝ (T j) x = 0
    rw [Fintype.sum_eq_single k fun j e => by simp [qd, qf, z1 j e, Dg_zero (z2 j e)]]
    --> ⊢ qd (fun x => ∑ j, T j x) x = qd (T k) x
    unfold qd Dg; dsimp only
    --> ⊢ (qf x (∑ j, T j x) fun i => WithLp.toLp 2 fun k => (fderiv ℝ (fun x => ∑ j, T j x) x) (Pi.single i (EuclideanSpace.single k 1))) = qf x (T k x) fun i => WithLp.toLp 2 fun k_1 => (fderiv ℝ (T k) x) (Pi.single i (EuclideanSpace.single k_1 1))
    rw [(HasFDerivAt.fun_sum fun j _ => (hT j).f x).fderiv, Fintype.sum_eq_single k z1, Fintype.sum_eq_single k z2]
  simp only [E] at Q
  --> Q : 0 ≤ ∫ (x : Cf 26), ∑ j, qd (T j) x
  rw [integral_finsetSum _ fun j _ => (hT j).iq] at Q
  --> Q : 0 ≤ ∑ i, ∫ (a : Cf (25 + 1)), qd (T i) a
  simp only [T, Dg_mul (h.perm _), integral_const_mul, h.Qperm, ← Finset.sum_mul] at Q
  --> Q : 0 ≤ (∑ i, s i ^ 2) * ∫ (x : Cf 26), qd F x
  exact nonneg_of_mul_nonneg_right Q (Finset.sum_pos' (fun _ _ => sq_nonneg _) ⟨i, by simp, by simp [s]⟩)

lemma far_bump (R ε : ℝ) (e : 0 < ε) : ∃ b : Space → ℝ, Sm b ∧ (∀ z ∈ tsupport b, R ≤ ‖z‖) ∧ 0 < ∫ z, b z^2 ∧ ∫ z, ‖fderiv ℝ b z‖^2 ≤ ε * ∫ z, b z^2 := by
  obtain ⟨c, hc⟩ := exists_norm_eq Space (c := 3) (by norm_num)
  --> c : Space;  hc : ‖c‖ = 3
  let B : ContDiffBump c := ⟨1, 2, by norm_num, by norm_num⟩
  have h : Sm (⇑B : Space → ℝ) := ⟨B.contDiff, B.hasCompactSupport⟩
  have p : 0 < ∫ z, B z^2 := integral_pos_of_integrable_nonneg_nonzero (x := c) (h.c.pow 2) h.i2 (fun _ => sq_nonneg _) (by rw [B.one_of_mem_closedBall (by simp [B])]; /-> ⊢ 1 ^ 2 ≠ 0 -/ simp)
  have a1 : ∀ᶠ t : ℝ in 𝓝 0, t^2 * ∫ z, ‖fderiv ℝ B z‖^2 < ε * ∫ z, B z^2 := ContinuousAt.eventually_lt (by fun_prop) (by fun_prop) (by simp; /-> ⊢ 0 < ε * ∫ (z : Space), ↑B z ^ 2 -/ positivity)
  have a2 : ∀ᶠ t : ℝ in 𝓝 0, t*R < 1 := ContinuousAt.eventually_lt (by fun_prop) (by fun_prop) (by simp)
  obtain ⟨t, ht, a1, a2⟩ := (a1.and a2).exists_gt
  --> t : ℝ;  ht : 0 < t;  a1 : t ^ 2 * ∫ (z : Space), ‖fderiv ℝ (↑B) z‖ ^ 2 < ε * ∫ (z : Space), ↑B z ^ 2
  --> a2 : t * R < 1
  have I (f : Space → ℝ) := Measure.integral_comp_smul volume f t
  --> I : ∀ (f : Space → ℝ), ∫ (x : Space), f (t • x) = |(t ^ Module.finrank ℝ Space)⁻¹| • ∫ (x : Space), f x
  refine ⟨fun z => B (t • z), ⟨h.d.comp (contDiff_id.const_smul t), by have := h.s.comp_homeomorph (Homeomorph.smulOfNeZero t ht.ne'); exact this⟩, fun z hz => ?_, ?_, ?_⟩
  --> z : Space;  hz : z ∈ tsupport fun z => ↑B (t • z)  ⊢ R ≤ ‖z‖
  · have := tsupport_comp_subset_preimage (⇑B) (f := fun z : Space => t • z) (by fun_prop) hz
    --> this : z ∈ (fun z => t • z) ⁻¹' tsupport ↑B
    rw [B.tsupport_eq] at this
    --> this : z ∈ (fun z => t • z) ⁻¹' Metric.closedBall c B.rOut
    have k := norm_le_of_mem_closedBall (Metric.mem_closedBall_comm.1 (mem_preimage.1 this))
    --> k : ‖c‖ ≤ ‖t • z‖ + B.rOut
    simp [norm_smul, hc, B, abs_of_pos ht] at k; /-> k : 3 ≤ t * ‖z‖ + 2 -/ nlinarith
  --> ⊢ 0 < ∫ (z : Space), (fun z => ↑B (t • z)) z ^ 2
  · rw [I fun z => B z^2, smul_eq_mul]; /-> ⊢ 0 < |(t ^ Module.finrank ℝ Space)⁻¹| * ∫ (x : Space), ↑B x ^ 2 -/ positivity
  --> ⊢ ∫ (z : Space), ‖fderiv ℝ (fun z => ↑B (t • z)) z‖ ^ 2 ≤ ε * ∫ (z : Space), (fun z => ↑B (t • z)) z ^ 2
  · simp only [fderiv_comp_smul, norm_smul, mul_pow, integral_const_mul, Real.norm_eq_abs, sq_abs]
    --> ⊢ t ^ 2 * ∫ (a : Space), ‖fderiv ℝ (↑B) (t • a)‖ ^ 2 ≤ ε * ∫ (z : Space), ↑B (t • z) ^ 2
    rw [I fun z => B z^2, I fun z => ‖fderiv ℝ B z‖^2]; simp only [smul_eq_mul]
    --> ⊢ t ^ 2 * (|(t ^ Module.finrank ℝ Space)⁻¹| * ∫ (x : Space), ‖fderiv ℝ (↑B) x‖ ^ 2) ≤ ε * (|(t ^ Module.finrank ℝ Space)⁻¹| * ∫ (x : Space), ↑B x ^ 2)
    rw [mul_left_comm, mul_left_comm ε]; /-> ⊢ |(t ^ Module.finrank ℝ Space)⁻¹| * (t ^ 2 * …) ≤ |(t ^ Module.finrank ℝ Space)⁻¹| * (ε * ∫ (x : Space), ↑B x ^ 2) -/ gcongr
def Kr (ψ : Cf n → ℝ) (i : Fin n) (x : Cf n) : ℝ := qd ψ x - ‖Dg ψ x i‖^2/2 + Att (x i)*ψ x^2 - (∑ j, 1/‖x i - x j‖)*ψ x^2
lemma Sm.sl {ψ : Cf (n+1) → ℝ} (h : Sm ψ) (i z) : Sm fun y => ψ (ins i z y) :=
  ⟨h.d.comp (contDiff_pi.2 fun j => by obtain rfl | ⟨k, rfl⟩ := Fin.eq_self_or_eq_succAbove i j <;> simp <;> fun_prop),
   .intro (h.s.image (f := fun x j => x (i.succAbove j)) (by fun_prop)) fun y hy => image_eq_zero_of_notMem_tsupport fun k => hy ⟨_, k, by simp⟩⟩
lemma Sm.Kr_eq {ψ : Cf (n+1) → ℝ} (h : Sm ψ) (i z y) : Kr ψ i (ins i z y) = qd (fun y => ψ (ins i z y)) y := by
  have e (j w) : ins i z (Function.update y j w) = Function.update (ins i z y) (i.succAbove j) w := by simp [ins]
  have this (j) : Dg (fun y => ψ (ins i z y)) y j = Dg ψ (ins i z y) (i.succAbove j) := by
    apply ext_inner_right ℝ; intro v
    --> v : Space  ⊢ ⟪Dg (fun y => ψ (ins i z y)) y j, v⟫ = ⟪Dg ψ (ins i z y) (i.succAbove j), v⟫
    rw [(h.sl i z).Dg_eq (by simp only [e]; exact h.up _ _ _), ← e]; /-> ⊢ ((innerSL ℝ) (Dg ψ (ins i z (Function.update y j (y j))) (i.succAbove j))) v = … -/ simp
  simp [Kr, qd, qf, Pot, Ree, Fin.sum_univ_succAbove _ i, this, Finset.sum_add_distrib, norm_sub_rev z]; ring
lemma Sm.iK {ψ : Cf (n+1) → ℝ} (h : Sm ψ) (i) : Integrable (Kr ψ i) := ((h.iq.sub ((h.iD i).div_const 2)).add (h.iA i)).sub (h.iW i)
lemma hvz {ψ : Cf 26 → ℝ} (h : Sm ψ) (P : Pauli 13 ψ) (i : Fin 26) (z) : 0 ≤ ∫ y, qd (fun y => ψ (ins i z y)) y := by
  have k := h.sl i z
  --> k : Sm fun y => ψ (ins i z y)
  set φ : Cf 25 → ℝ := fun y => ψ (ins i z y)
  --> ⊢ 0 ≤ ∫ (y : Cf 25), qd φ y
  suffices H : ∀ ε > 0, 0 ≤ (∫ y, qd φ y) + 26*ε*∫ y, φ y^2 by
    --> H : ∀ ε > 0, 0 ≤ (∫ (y : Cf 25), qd φ y) + 26 * ε * ∫ (y : Cf 25), φ y ^ 2
    by_contra! c
    --> c : ∫ (y : Cf 25), qd φ y < 0  ⊢ False
    have : ∀ᶠ ε : ℝ in 𝓝 0, (∫ y, qd φ y) + 26*ε*∫ y, φ y^2 < 0 := ContinuousAt.eventually_lt (by fun_prop) (by fun_prop) (by simpa)
    obtain ⟨t, a, b⟩ := this.exists_gt; /-> t : ℝ;  a : 0 < t;  b : (∫ (y : Cf 25), qd φ y) + 26 * t * ∫ (y : Cf 25), φ y ^ 2 < 0 -/ exact (H t a).not_gt b
  intro ε e
  --> ε : ℝ;  e : ε > 0
  obtain ⟨R, -, hR⟩ := cs_out k.s
  --> R : ℝ;  hR : ∀ x ∈ tsupport φ, ‖x‖ < R
  obtain ⟨b, hb, far, pos, kin⟩ := far_bump (R+ε⁻¹) ε e
  --> b : Space → ℝ;  hb : Sm b;  far : ∀ z ∈ tsupport b, R + ε⁻¹ ≤ ‖z‖;  pos : 0 < ∫ (z : Space), b z ^ 2
  --> kin : ∫ (z : Space), ‖fderiv ℝ b z‖ ^ 2 ≤ ε * ∫ (z : Space), b z ^ 2
  let F (x : Cf 26) := b (x i) * φ fun j => x (i.succAbove j)
  have Fi (w y) : F (ins i w y) = b w * φ y := by simp only [F, ins_s, ins_o]
  have ts (x) (m : x ∈ tsupport F) : x i ∈ tsupport b ∧ (fun j => x (i.succAbove j)) ∈ tsupport φ :=
    ⟨tsupport_comp_subset_preimage b (f := fun x : Cf 26 => x i) (by fun_prop) (tsupport_mul_subset_left m), tsupport_comp_subset_preimage φ (f := fun (x : Cf 26) j => x (i.succAbove j)) (by fun_prop) (tsupport_mul_subset_right m)⟩
  have hF : Sm F := ⟨(hb.d.comp (by fun_prop)).mul (k.d.comp (by fun_prop)), ((hb.s.isCompact.prod k.s).image (f := fun p : Space × Cf 25 => ins i p.1 p.2) (by unfold ins; fun_prop)).of_isClosed_subset (isClosed_tsupport _) fun x m => ⟨(x i, fun j => x (i.succAbove j)), ts x m, Fin.insertNth_self_removeNth i x⟩⟩
  have gap (w) (y : Cf 25) (a : w ∈ tsupport b) (c : y ∈ tsupport φ) (j) : ‖y j‖ + ε⁻¹ ≤ ‖w‖ := by linarith [far w a, hR y c, norm_le_pi_norm y j]
  have Q := sep_pos hF i (fun a c e1 e2 e3 s x => by
    --> a c : Fin 26;  e1 : a ≠ i;  e2 : c ≠ i;  e3 : a ≠ c;  s : ↑a < 13 ↔ ↑c < 13;  x : Fin 26 → Space
    --> ⊢ F (x ∘ ⇑(Equiv.swap a c)) = -F x
    have u (x) : F x = b (x i) * ψ (Function.update x i z) := by rw [← Fin.insertNth_removeNth]; /-> ⊢ F x = b (x i) * ψ (i.insertNth z (i.removeNth x)) -/ rfl
    have := Equiv.swap_apply_of_ne_of_ne e1.symm e2.symm
    --> this : (Equiv.swap a c) i = i
    rw [u, u, ← mul_neg, ← P a c e3 s, Function.update_comp_equiv]; simp [this]) (fun x m j hj => by
    --> x : Cf 26;  m : x ∈ tsupport F;  j : Fin 26;  hj : j ≠ i  ⊢ ‖x j‖ < ‖x i‖
    obtain ⟨j, rfl⟩ := Fin.exists_succAbove_eq hj
    --> j : Fin 25;  hj : i.succAbove j ≠ i  ⊢ ‖x (i.succAbove j)‖ < ‖x i‖
    linarith [gap _ _ (ts x m).1 (ts x m).2 j, inv_pos.2 e])
  --> Q : 0 ≤ ∫ (x : Cf 26), qd F x
  have ib : Integrable fun z => ‖fderiv ℝ b z‖^2 := hb.int (hb.cf.norm.pow 2) (by simp +contextual)
  have I1 := hb.i2.mul_prod k.iq; have I2 := ib.mul_prod k.i2; have I3 := (hb.i2.mul_prod k.i2).const_mul (25*ε)
  --> I1 : Integrable (fun z => b z.1 ^ 2 * qd φ z.2) (volume.prod volume)
  --> I2 : Integrable (fun z => ‖fderiv ℝ b z.1‖ ^ 2 * φ z.2 ^ 2) (volume.prod volume)
  --> I3 : Integrable (fun x => 25 * ε * (b x.1 ^ 2 * φ x.2 ^ 2)) (volume.prod volume)
  rw [ins_eq i] at Q
  --> Q : 0 ≤ ∫ (p : Space × Cf 25), qd F (ins i p.1 p.2) ∂volume.prod volume
  have := Q.trans (integral_mono ((ins_int i).2 hF.iq) ((I1.fun_add I2).fun_add I3) (by
    --> ⊢ (fun p => qd F (ins i p.1 p.2)) ≤ fun i => b i.1 ^ 2 * qd φ i.2 + ‖fderiv ℝ b i.1‖ ^ 2 * φ i.2 ^ 2 + 25 * ε * (b i.1 ^ 2 * φ i.2 ^ 2)
    rintro ⟨w, y⟩
    --> w : Space;  y : Cf 25  ⊢ (fun p => qd F (ins i p.1 p.2)) (w, y) ≤ (fun i => …) (w, y)
    have a := hF.Kr_eq i w y
    --> a : Kr F i (ins i w y) = qd (fun y => F (ins i w y)) y
    simp only [Kr, Fi, Dg_mul k, ins_s] at a
    --> a : qd F (ins i w y) - ‖Dg F (ins i w y) i‖ ^ 2 / 2 + Att w * (b w * φ y) ^ 2 - (∑ x, 1 / ‖w - ins i w y x‖) * (b w * φ y) ^ 2 = b w ^ 2 * qd φ y
    have c : innerSL ℝ (Dg F (ins i w y) i) = φ y • fderiv ℝ b w := by
      have := hF.up (ins i w y) i w
      --> this : HasFDerivAt (fun z => F (Function.update (ins i w y) i z)) ((innerSL ℝ) (Dg F (Function.update (ins i w y) i w) i)) w
      simp only [ins_u, Fi] at this; /-> this : HasFDerivAt (fun z => b z * φ y) ((innerSL ℝ) (Dg F (ins i w y) i)) w -/ exact this.unique ((hb.f w).mul_const _)
    have c := congrArg (‖·‖^2) c
    --> c : ‖(innerSL ℝ) (Dg F (ins i w y) i)‖ ^ 2 = ‖φ y • fderiv ℝ b w‖ ^ 2
    simp only [innerSL_apply_norm, norm_smul, mul_pow, Real.norm_eq_abs, sq_abs] at c
    --> c : ‖Dg F (ins i w y) i‖ ^ 2 = φ y ^ 2 * ‖fderiv ℝ b w‖ ^ 2
    have d : (∑ j, 1/‖w - ins i w y j‖)*(b w*φ y)^2 ≤ 25*ε*(b w*φ y)^2 := by
      by_cases z : b w*φ y = 0
      --> z : b w * φ y = 0
      · simp [z]
      --> z : ¬b w * φ y = 0
      gcongr; rw [Fin.sum_univ_succAbove _ i]; simp only [ins_s, ins_o, sub_self, norm_zero, div_zero, zero_add]
      --> ⊢ ∑ x, 1 / ‖w - y x‖ ≤ 25 * ε
      refine (Finset.sum_le_card_nsmul _ _ ε fun j _ => ?_).trans (by simp)
      --> j : Fin 25;  x✝ : j ∈ Finset.univ  ⊢ 1 / ‖w - y j‖ ≤ ε
      rw [one_div]; apply inv_le_of_inv_le₀ e
      --> ⊢ ε⁻¹ ≤ ‖w - y j‖
      linarith [gap w y (subset_tsupport _ (left_ne_zero_of_mul z)) (subset_tsupport _ (right_ne_zero_of_mul z)) j, norm_sub_norm_le w (y j)]
    dsimp only; /-> ⊢ qd F (ins i w y) ≤ b w ^ 2 * qd φ y + ‖fderiv ℝ b w‖ ^ 2 * φ y ^ 2 + 25 * ε * (b w ^ 2 * φ y ^ 2) -/ linarith [mul_nonneg (Att0 w) (sq_nonneg (b w*φ y)), sq_nonneg ‖Dg F (ins i w y) i‖]))
  --> this : 0 ≤ ∫ (x : Space × Cf 25), b x.1 ^ 2 * qd φ x.2 + ‖fderiv ℝ b x.1‖ ^ 2 * φ x.2 ^ 2 + 25 * ε * (b x.1 ^ 2 * φ x.2 ^ 2) ∂volume.prod volume
  rw [integral_add (I1.fun_add I2) I3, integral_add I1 I2, integral_const_mul, integral_prod_mul (fun z => b z^2) (qd φ), integral_prod_mul (fun z => b z^2) (fun y => φ y^2), integral_prod_mul (fun z => ‖fderiv ℝ b z‖^2) (fun y => φ y^2)] at this
  --> this : 0 ≤ (∫ (x : Space), b x ^ 2 ∂volume) * ∫ (y : Cf 25), qd φ y ∂volume + (∫ (x : Space), ‖fderiv ℝ b x‖ ^ 2 ∂volume) * ∫ (y : Cf 25), φ y ^ 2 ∂volume + 25 * ε * ((∫ (x : Space), b x ^ 2 ∂volume) * ∫ (y : Cf 25), φ y ^ 2 ∂volume)
  grw [kin] at this
  --> this : 0 ≤ … + (ε * ∫ (z : Space), b z ^ 2) * ∫ (y : Cf 25), φ y ^ 2 ∂volume + …
  exact nonneg_of_mul_nonneg_right (by linarith) pos
lemma Kpos {ψ : Cf 26 → ℝ} (h : Sm ψ) (P : Pauli 13 ψ) (i : Fin 26) {χ : Space → ℝ} (c : Continuous χ) (C) (b : ∀ z, ‖χ z‖ ≤ C) (p : ∀ z, 0 ≤ χ z) : Ge (fun x => χ (x i) * Kr ψ i x) 0 := by
  have I : Integrable fun x => χ (x i) * Kr ψ i x := (h.iK i).bdd_mul (Continuous.aestronglyMeasurable (by fun_prop)) (.of_forall fun x => b _)
  refine ⟨I, ?_⟩
  --> ⊢ 0 ≤ ∫ (x : Cf 26), (fun x => χ (x i) * Kr ψ i x) x
  rw [ins_eq i, integral_prod _ ((ins_int i).2 I)]
  --> ⊢ 0 ≤ ∫ (x : Space) (y : Cf 25), χ (ins i (x, y).1 (x, y).2 i) * Kr ψ i (ins i (x, y).1 (x, y).2)
  simp only [ins_s, h.Kr_eq, integral_const_mul]
  --> ⊢ 0 ≤ ∫ (x : Space), χ x * ∫ (a : Cf 25), qd (fun y => ψ (ins i x y)) a
  exact integral_nonneg fun z => mul_nonneg (p z) (hvz h P i z)

def Pj (w : Space → ℝ) (ψ : Cf n → ℝ) (i : Fin n) (x : Cf n) : ℝ := w (x i) * ∫ z, w z * ψ (Function.update x i z)
lemma Pj_ok {w : Space → ℝ} (c : Continuous w) (s : HasCompactSupport w) {ψ : Cf n → ℝ} (h : Sm ψ) (i) : Continuous (Pj w ψ i) ∧ HasCompactSupport (Pj w ψ i) := by
  have := h.c
  --> this : Continuous ψ
  refine ⟨.mul (by fun_prop) (continuousOn_univ.1 (continuousOn_integral_of_compact_support s (Continuous.continuousOn (by fun_prop)) fun x z _ m => by simp [image_eq_zero_of_notMem_tsupport m])), .intro ((h.s.isCompact.prod s).image (f := fun p => Function.update p.1 i p.2) (by fun_prop)) fun x m => ?_⟩
  --> x : Cf n;  m : x ∉ (fun p => Function.update p.1 i p.2) '' tsupport ψ ×ˢ tsupport w  ⊢ Pj w ψ i x = 0
  by_cases e : w (x i) = 0
  --> e : w (x i) = 0
  · simp [Pj, e]
  --> e : ¬w (x i) = 0
  have this (z) : ψ (Function.update x i z) = 0 := image_eq_zero_of_notMem_tsupport fun k => m ⟨(Function.update x i z, x i), ⟨k, subset_tsupport _ e⟩, by simp⟩
  simp [Pj, this]
lemma Pj_int {w : Space → ℝ} (c : Continuous w) (s : HasCompactSupport w) {ψ : Cf n → ℝ} (h : Sm ψ) (i) {f : Cf n → ℝ} (k : Continuous f) : Integrable fun x => Pj w ψ i x * f x := ((Pj_ok c s h i).1.mul k).integrable_of_hasCompactSupport (Pj_ok c s h i).2.mul_right
lemma Pj_sl (w) (ψ f : Cf (n+1) → ℝ) (i y) : ∫ z, Pj w ψ i (ins i z y) * f (ins i z y) = (∫ z, w z * f (ins i z y)) * ∫ z, w z * ψ (ins i z y) := by
  simp only [Pj, ins_s, ins_u, mul_right_comm (w _), integral_mul_const]
lemma bessel {w : Space → ℝ} (c : Continuous w) (s : HasCompactSupport w) {ψ : Cf 26 → ℝ} (h : Sm ψ) (P : Pauli 13 ψ) : ∑ i, ∫ x, Pj w ψ i x * ψ x ≤ 2 * (∫ z, w z^2) * ∫ x, ψ x^2 := by
  have cψ := h.c
  --> cψ : Continuous ψ
  have I (i j) := Pj_int c s h i (Pj_ok c s h j).1
  --> I : ∀ (i j : Fin 26), Integrable (fun x => Pj w ψ i x * Pj w ψ j x) volume
  have J (i) := Pj_int c s h i h.c
  --> J : ∀ (i : Fin 26), Integrable (fun x => Pj w ψ i x * ψ x) volume
  obtain e | e := (show 0 ≤ ∫ z, w z^2 by positivity).eq_or_lt
  --> e : 0 = ∫ (z : Space), w z ^ 2
  · have z (z) : w z = 0 := by
      by_contra k
      --> k : ¬w z = 0  ⊢ False
      exact e.not_lt (integral_pos_of_integrable_nonneg_nonzero (x := z) (c.pow 2) (by simp only [sq]; exact (c.mul c).integrable_of_hasCompactSupport s.mul_left) (fun _ => sq_nonneg _) (by simpa))
    simp [Pj, z]
  --> e : 0 < ∫ (z : Space), w z ^ 2
  have O (i j : Fin 26) (k : i.val < 13 ↔ j.val < 13) : ∫ x, Pj w ψ i x * Pj w ψ j x = if i = j then (∫ z, w z^2) * ∫ x, Pj w ψ i x * ψ x else 0 := by
    rw [fub i (I i j), fub i (J i)]; simp only [Pj_sl]
    --> ⊢ ∫ (y : Cf 25), (∫ (z : Space), w z * Pj w ψ j (ins i z y)) * ∫ (z : Space), w z * ψ (ins i z y) = if i = j then (∫ (z : Space), w z ^ 2) * ∫ (y : Cf 25), (∫ (z : Space), w z * ψ (ins i z y)) * ∫ (z : Space), w z * ψ (ins i z y) else 0
    split_ifs with e
    --> e : i = j
    --> ⊢ ∫ (y : Cf 25), (∫ (z : Space), w z * Pj w ψ j (ins i z y)) * ∫ (z : Space), w z * ψ (ins i z y) = (∫ (z : Space), w z ^ 2) * ∫ (y : Cf 25), (∫ (z : Space), w z * ψ (ins i z y)) * ∫ (z : Space), w z * ψ (ins i z y)
    · subst e; rw [← integral_const_mul]; congr 1; funext y
      --> e : 0 < ∫ (z : Space), w z ^ 2;  k : ↑i < 13 ↔ ↑i < 13;  y : Cf 25
      --> ⊢ (∫ (z : Space), w z * Pj w ψ i (ins i z y)) * ∫ (z : Space), w z * ψ (ins i z y) = (∫ (z : Space), w z ^ 2) * (… * ∫ (z : Space), w z * ψ (ins i z y))
      simp only [Pj, ins_s, ins_u, ← mul_assoc, integral_mul_const, sq]
    --> e : ¬i = j
    --> ⊢ ∫ (y : Cf 25), (∫ (z : Space), w z * Pj w ψ j (ins i z y)) * ∫ (z : Space), w z * ψ (ins i z y) = 0
    suffices H : ∀ x : Cf 26, ∫ z, w z * Pj w ψ j (Function.update x i z) = 0 by
      --> H : ∀ (x : Cf 26), ∫ (z : Space), w z * Pj w ψ j (Function.update x i z) = 0
      have this (y) := H (ins i 0 y); simp only [ins_u] at this; /-> this : ∀ (y : Cf 25), ∫ (z : Space), w z * Pj w ψ j (ins i z y) = 0 -/ simp [this]
    intro x
    --> x : Cf 26
    let f (a b : Space) := w a * (w (x j) * (w b * ψ (Function.update (Function.update x i a) j b)))
    have A (a b) : f a b = -f b a := by
      have := P i j e k (Function.update (Function.update x i b) j a)
      --> this : ψ (Function.update (Function.update x i b) j a ∘ ⇑(Equiv.swap i j)) = -ψ (Function.update (Function.update x i b) j a)
      rw [show Function.update (Function.update x i b) j a ∘ Equiv.swap i j = Function.update (Function.update x i a) j b by funext m; clear * - e; grind] at this
      --> this : ψ (Function.update (Function.update x i a) j b) = -ψ (Function.update (Function.update x i b) j a)
      simp only [f, this]; /-> ⊢ w a * (w (x j) * (w b * -ψ (Function.update (Function.update x i b) j a))) = -(w b * (w (x j) * (w a * ψ (Function.update (Function.update x i b) j a)))) -/ ring
    have B := integral_integral_swap (μ := volume) (ν := volume) (f := f) (Continuous.integrable_of_hasCompactSupport (by fun_prop) (.intro (s.isCompact.prod s) fun p m => by
      --> p : Space × Space;  m : p ∉ tsupport w ×ˢ tsupport w  ⊢ Function.uncurry f p = 0
      obtain m | m := not_and_or.1 m <;> simp [Function.uncurry, f, image_eq_zero_of_notMem_tsupport m]))
    --> B : ∫ (x : Space) (y : Space), f x y = ∫ (y : Space) (x : Space), f x y
    conv_rhs at B => enter [2, a, 2, b]; rw [A]
    --> B : ∫ (x : Space) (y : Space), f x y = ∫ (a : Space) (b : Space), -f a b
    simp only [integral_neg] at B
    --> B : ∫ (x : Space) (y : Space), f x y = -∫ (x : Space) (y : Space), f x y
    simp only [Pj, Function.update_of_ne (Ne.symm e), ← integral_const_mul]
    --> ⊢ ∫ (z : Space) (a : Space), w z * (w (x j) * (w a * ψ (Function.update (Function.update x i z) j a))) = 0
    change ∫ a, ∫ b, f a b = 0; linarith
  generalize (∫ z, w z^2) = N at *
  --> N : ℝ;  e : 0 < N
  --> O : ∀ (i j : Fin 26), (↑i < 13 ↔ ↑j < 13) → … = if i = j then N * ∫ (x : Cf 26), Pj w ψ i x * ψ x else 0
  --> ⊢ ∑ i, ∫ (x : Cf 26), Pj w ψ i x * ψ x ≤ 2 * N * ∫ (x : Cf 26), ψ x ^ 2
  have K (S : Finset (Fin 26)) (k : ∀ i ∈ S, ∀ j ∈ S, (i.val < 13 ↔ j.val < 13)) : ∑ i ∈ S, ∫ x, Pj w ψ i x * ψ x ≤ N * ∫ x, ψ x^2 := by
    have I' (i) := integrable_finsetSum S fun j _ => I i j
    --> I' : ∀ (i : Fin 26), Integrable (fun a => ∑ i_1 ∈ S, Pj w ψ i a * Pj w ψ i_1 a) volume
    have := ((gec (integrable_finsetSum S fun i _ => J i) (2*N)).add (gec h.i2 (-N^2))).le (integrable_finsetSum S fun i _ => I' i) fun x => by
      --> x : Cf 26
      --> ⊢ 2 * N * ∑ i ∈ S, Pj w ψ i x * ψ x + -N ^ 2 * ψ x ^ 2 ≤ ∑ i ∈ S, ∑ i_1 ∈ S, Pj w ψ i x * Pj w ψ i_1 x
      simp only [← Finset.mul_sum, ← Finset.sum_mul]; /-> ⊢ 2 * N * ((∑ i ∈ S, Pj w ψ i x) * ψ x) + -N ^ 2 * ψ x ^ 2 ≤ (∑ i ∈ S, Pj w ψ i x) * ∑ i ∈ S, Pj w ψ i x -/ linarith [sq_nonneg (∑ i ∈ S, Pj w ψ i x - N*ψ x)]
    --> this : (2 * N * ∫ (x : Cf 26), ∑ i ∈ S, Pj w ψ i x * ψ x) + -N ^ 2 * ∫ (x : Cf 26), ψ x ^ 2 ≤ ∫ (x : Cf 26), ∑ i ∈ S, ∑ i_1 ∈ S, Pj w ψ i x * Pj w ψ i_1 x
    rw [integral_finsetSum _ fun i _ => J i, integral_finsetSum _ fun i _ => I' i] at this
    --> this : (2 * N * ∑ i ∈ S, ∫ (a : Cf 26), Pj w ψ i a * ψ a) + -N ^ 2 * ∫ (x : Cf 26), ψ x ^ 2 ≤ ∑ i ∈ S, ∫ (a : Cf 26), ∑ i_1 ∈ S, Pj w ψ i a * Pj w ψ i_1 a
    have E : ∑ i ∈ S, ∫ x, ∑ j ∈ S, Pj w ψ i x * Pj w ψ j x = N * ∑ i ∈ S, ∫ x, Pj w ψ i x * ψ x := by
      rw [Finset.mul_sum]; refine Finset.sum_congr rfl fun i hi => ?_
      --> i : Fin 26;  hi : i ∈ S
      --> ⊢ ∫ (x : Cf 26), ∑ j ∈ S, Pj w ψ i x * Pj w ψ j x = N * ∫ (x : Cf 26), Pj w ψ i x * ψ x
      rw [integral_finsetSum _ fun j _ => I i j, Finset.sum_congr rfl fun j hj => O i j (k i hi j hj)]; /-> ⊢ (∑ j ∈ S, if i = j then N * ∫ (x : Cf 26), Pj w ψ i x * ψ x else 0) = N * ∫ (x : Cf 26), Pj w ψ i x * ψ x -/ simp [hi]
    exact le_of_mul_le_mul_left (by linarith) e
  rw [← Finset.sum_filter_add_sum_filter_not _ (fun i : Fin 26 => i.val < 13)]
  --> ⊢ (∑ x with ↑x < 13, ∫ (x_1 : Cf 26), Pj w ψ x x_1 * ψ x_1) + ∑ x with ¬↑x < 13, ∫ (x_1 : Cf 26), Pj w ψ x x_1 * ψ x_1 ≤ 2 * N * ∫ (x : Cf 26), ψ x ^ 2
  linarith [K {i | i.val < 13} (by decide), K {i | ¬ i.val < 13} (by decide)]
lemma Pj_use {w : Fin 3 → Space → ℝ} (c : ∀ k, Continuous (w k)) (s : ∀ k, HasCompactSupport (w k)) {ψ : Cf 26 → ℝ} (h : Sm ψ) (P : Pauli 13 ψ) (f : Space → ℝ → Space → ℝ)
    (I : ∀ i, Integrable fun x => f (x i) (ψ x) (Dg ψ x i))
    (H : ∀ u p, Reg u p → Integrable (fun z => f (cS+z) (u z) (p z)) → 0 ≤ SA * (∫ z, f (cS+z) (u z) (p z)) + ∑ k, (∫ z, w k (cS+z) * u z)^2) :
    Ge (fun x => ∑ i, f (x i) (ψ x) (Dg ψ x i)) (-2*(∑ k, (∫ z, w k z^2)/SA) * ∫ x, ψ x^2) := by
  refine (Ge.sum fun i => ge0 (I i)).cg (fun _ => rfl) ?_
  --> ⊢ … * ∫ (x : Cf 26), ψ x ^ 2 ≤ ∑ i, ∫ (x : Cf 26), f (x i) (ψ x) (Dg ψ x i)
  have J (i k) := Pj_int (c k) (s k) h i h.c
  --> J : ∀ (i : Fin 26) (k : Fin 3), Integrable (fun x => Pj (w k) ψ i x * ψ x) volume
  have K (i) : 0 ≤ SA * (∫ x, f (x i) (ψ x) (Dg ψ x i)) + ∑ k, ∫ x, Pj (w k) ψ i x * ψ x := by
    have a := (ins_int i).2 (I i)
    --> a : Integrable (fun p => f (ins i p.1 p.2 i) (ψ (ins i p.1 p.2)) (Dg ψ (ins i p.1 p.2) i)) (volume.prod volume)
    have b (k) := ((ins_int i).2 (J i k)).integral_prod_right
    --> b : ∀ (k : Fin 3), Integrable (fun y => ∫ (x : Space), Pj (w k) ψ i (ins i (x, y).1 (x, y).2) * ψ (ins i (x, y).1 (x, y).2)) volume
    simp only [fub i (I i), fub i (J i _)]
    --> ⊢ 0 ≤ (SA * ∫ (y : Cf 25) (z : Space), f (ins i z y i) (ψ (ins i z y)) (Dg ψ (ins i z y) i)) + ∑ x, ∫ (y : Cf 25) (z : Space), Pj (w x) ψ i (ins i z y) * ψ (ins i z y)
    rw [← integral_finsetSum _ fun k _ => b k, ← integral_const_mul, ← integral_add (a.integral_prod_right.const_mul _) (isum b)]
    --> ⊢ 0 ≤ ∫ (a : Cf 25), (SA * ∫ (x : Space), f (ins i (x, a).1 (x, a).2 i) (ψ (ins i (x, a).1 (x, a).2)) (Dg ψ (ins i (x, a).1 (x, a).2) i)) + ∑ i_1, ∫ (x : Space), Pj (w i_1) ψ i (ins i (x, a).1 (x, a).2) * ψ (ins i (x, a).1 (x, a).2)
    refine integral_nonneg_of_ae (a.prod_left_ae.mono fun y hy => ?_)
    --> y : Cf 25
    --> hy : Integrable (fun x => f (ins i (x, y).1 (x, y).2 i) (ψ (ins i (x, y).1 (x, y).2)) (Dg ψ (ins i (x, y).1 (x, y).2) i)) volume
    --> ⊢ 0 y ≤ (fun a => …) y
    simp only [ins_s, Pj_sl, ← sq] at hy ⊢
    --> hy : Integrable (fun x => f x (ψ (ins i x y)) (Dg ψ (ins i x y) i)) volume
    --> ⊢ 0 y ≤ (SA * ∫ (x : Space), f x (ψ (ins i x y)) (Dg ψ (ins i x y) i)) + ∑ x, (∫ (z : Space), w x z * ψ (ins i z y)) ^ 2
    refine (H _ _ (h.reg i y cS) (hy.comp_add_left cS)).trans_eq ?_
    --> ⊢ (SA * ∫ (z : Space), f (cS + z) (ψ (ins i (cS + z) y)) (Dg ψ (ins i (cS + z) y) i)) + ∑ k, (∫ (z : Space), w k (cS + z) * ψ (ins i (cS + z) y)) ^ 2 = …
    congr 2
    --> ⊢ ∫ (z : Space), f (cS + z) (ψ (ins i (cS + z) y)) (Dg ψ (ins i (cS + z) y) i) = ∫ (x : Space), f x (ψ (ins i x y)) (Dg ψ (ins i x y) i)
    · exact Eq.symm (integral_add_left_eq_self _ cS).symm
    --> ⊢ (fun k => …) = fun x => …
    · funext k; congr 1; /-> k : Fin 3  ⊢ ∫ (z : Space), w k (cS + z) * ψ (ins i (cS + z) y) = ∫ (z : Space), w k z * ψ (ins i z y) -/ exact Eq.symm (integral_add_left_eq_self _ cS).symm
  have a := Finset.sum_nonneg (s := .univ) fun i _ => K i
  --> a : 0 ≤ ∑ i, ((SA * ∫ (x : Cf 26), f (x i) (ψ x) (Dg ψ x i)) + ∑ k, ∫ (x : Cf 26), Pj (w k) ψ i x * ψ x)
  have b := Finset.sum_le_sum (s := .univ) fun k _ => bessel (c k) (s k) h P
  --> b : ∑ i, ∑ i_1, ∫ (x : Cf 26), Pj (w i) ψ i_1 x * ψ x ≤ ∑ i, (2 * ∫ (z : Space), w i z ^ 2) * ∫ (x : Cf 26), ψ x ^ 2
  rw [Finset.sum_add_distrib, Finset.sum_comm] at a
  --> a : 0 ≤ (∑ x, SA * ∫ (x_1 : Cf 26), f (x_1 x) (ψ x_1) (Dg ψ x_1 x)) + ∑ y, ∑ x, ∫ (x_1 : Cf 26), Pj (w y) ψ x x_1 * ψ x_1
  simp only [← Finset.mul_sum, ← Finset.sum_mul, ← Finset.sum_div] at a b ⊢
  --> a : 0 ≤ (SA * ∑ i, ∫ (x : Cf 26), f (x i) (ψ x) (Dg ψ x i)) + ∑ y, ∑ x, ∫ (x_1 : Cf 26), Pj (w y) ψ x x_1 * ψ x_1
  --> b : … ≤ (2 * ∑ i, ∫ (z : Space), w i z ^ 2) * ∫ (x : Cf 26), ψ x ^ 2
  --> ⊢ -2 * ((∑ i, ∫ (z : Space), w i z ^ 2) / SA) * ∫ (x : Cf 26), ψ x ^ 2 ≤ …
  have := SA_pos; rw [← mul_div_assoc, div_mul_eq_mul_div, div_le_iff₀ this]; /-> this : 0 < SA  ⊢ (-2 * ∑ i, ∫ (z : Space), w i z ^ 2) * ∫ (x : Cf 26), ψ x ^ 2 ≤ (∑ i, …) * SA -/ linarith
end PartC
section PartD
section
open Asymptotics
variable {X : Type} {f g : ℝ → X → ℝ} {f0 f1 g0 g1 S : X → ℝ}
def Bd (f S : X → ℝ) : Prop := ∃ C ≥ 0, ∀ x, |f x| ≤ C * S x
lemma Bd.add (h : Bd f0 S) (k : Bd g0 S) : Bd (fun x => f0 x + g0 x) S := by
  obtain ⟨a, _, h⟩ := h; obtain ⟨b, _, k⟩ := k
  --> a : ℝ;  left✝¹ : a ≥ 0;  h : ∀ (x : X), |f0 x| ≤ a * S x;  b : ℝ;  left✝ : b ≥ 0
  --> k : ∀ (x : X), |g0 x| ≤ b * S x
  exact ⟨a+b, by positivity, fun x => by grw [abs_add_le, h, k, add_mul]⟩
lemma Bd.mul (h : Bd f0 1) (k : Bd g0 S) : Bd (fun x => f0 x * g0 x) S := by
  obtain ⟨a, _, h⟩ := h; obtain ⟨b, _, k⟩ := k; simp at h
  --> a : ℝ;  left✝¹ : a ≥ 0;  b : ℝ;  left✝ : b ≥ 0;  k : ∀ (x : X), |g0 x| ≤ b * S x
  --> h : ∀ (x : X), |f0 x| ≤ a
  exact ⟨a*b, by positivity, fun x => by grw [abs_mul, h, k, mul_assoc]⟩
lemma Bd.zero : Bd (fun _ => 0) S := ⟨0, le_rfl, by simp⟩
lemma Bd.c (c : ℝ) : Bd (fun _ : X => c) 1 := ⟨|c|, abs_nonneg _, by simp⟩
structure Ex (f : ℝ → X → ℝ) (f0 f1 S : X → ℝ) : Prop where
  a : Bd f0 S
  b : Bd f1 S
  r : ∃ C ≥ 0, ∀ᶠ t in 𝓝 0, ∀ x, |f t x - f0 x - t*f1 x| ≤ C*t^2*S x
lemma Ex.cg (h : Ex f f0 f1 S) (a : ∀ t x, g t x = f t x) (b : ∀ x, g0 x = f0 x) (c : ∀ x, g1 x = f1 x) : Ex g g0 g1 S := by
  rwa [funext₂ a, funext b, funext c]
lemma Ex.add (h : Ex f f0 f1 S) (k : Ex g g0 g1 S) : Ex (fun t x => f t x + g t x) (fun x => f0 x + g0 x) (fun x => f1 x + g1 x) S := by
  obtain ⟨a, _, H⟩ := h.r; obtain ⟨b, _, K⟩ := k.r
  --> a : ℝ;  left✝¹ : a ≥ 0;  H : ∀ᶠ (t : ℝ) in 𝓝 0, ∀ (x : X), |f t x - f0 x - t * f1 x| ≤ a * t ^ 2 * S x
  --> b : ℝ;  left✝ : b ≥ 0;  K : ∀ᶠ (t : ℝ) in 𝓝 0, ∀ (x : X), |g t x - g0 x - t * g1 x| ≤ b * t ^ 2 * S x
  refine ⟨h.a.add k.a, h.b.add k.b, a+b, by positivity, ?_⟩
  --> ⊢ ∀ᶠ (t : ℝ) in 𝓝 0, ∀ (x : X), |f t x + g t x - (f0 x + g0 x) - t * (f1 x + g1 x)| ≤ (a + b) * t ^ 2 * S x
  filter_upwards [H, K] with t H K x
  --> t : ℝ;  H : ∀ (x : X), |f t x - f0 x - t * f1 x| ≤ a * t ^ 2 * S x
  --> K : ∀ (x : X), |g t x - g0 x - t * g1 x| ≤ b * t ^ 2 * S x;  x : X
  have H := abs_le.1 (H x); have K := abs_le.1 (K x); rw [abs_le]; /-> H : -(a * t ^ 2 * S x) ≤ f t x - f0 x - t * f1 x ∧ f t x - f0 x - t * f1 x ≤ a * t ^ 2 * S x;  K : -(b * t ^ 2 * S x) ≤ g t x - g0 x - t * g1 x ∧ g t x - g0 x - t * g1 x ≤ b * t ^ 2 * S x  ⊢ -((a + b) * t ^ 2 * S x) ≤ … ∧ f t x + g t x - (f0 x + g0 x) - t * (f1 x + g1 x) ≤ (a + b) * t ^ 2 * S x -/ constructor <;> linarith
lemma Bd.ex (h : Bd f0 S) : Ex (fun _ => f0) f0 (fun _ => 0) S := ⟨h, .zero, 0, le_rfl, by simp⟩
lemma small (C : ℝ) : ∀ᶠ t : ℝ in 𝓝 0, |t| * C < 1 := ContinuousAt.eventually_lt (by fun_prop) (by fun_prop) (by simp)
lemma Ex.mul (h : Ex f f0 f1 1) (k : Ex g g0 g1 S) : Ex (fun t x => f t x * g t x) (fun x => f0 x * g0 x) (fun x => f0 x * g1 x + f1 x * g0 x) S := by
  refine ⟨h.a.mul k.a, (h.a.mul k.b).add (h.b.mul k.a), ?_⟩
  --> ⊢ ∃ C ≥ 0, ∀ᶠ (t : ℝ) in 𝓝 0, ∀ (x : X), |f t x * g t x - f0 x * g0 x - t * (f0 x * g1 x + f1 x * g0 x)| ≤ C * t ^ 2 * S x
  obtain ⟨⟨a, _, A⟩, ⟨b, _, B⟩, c, _, C⟩ := h; obtain ⟨⟨d, _, D⟩, ⟨e, _, E⟩, j, _, J⟩ := k
  --> a : ℝ;  left✝⁵ : a ≥ 0;  A : ∀ (x : X), |f0 x| ≤ a * 1 x;  b : ℝ;  left✝⁴ : b ≥ 0
  --> B : ∀ (x : X), |f1 x| ≤ b * 1 x;  c : ℝ;  left✝³ : c ≥ 0
  --> C : ∀ᶠ (t : ℝ) in 𝓝 0, ∀ (x : X), |f t x - f0 x - t * f1 x| ≤ c * t ^ 2 * 1 x;  d : ℝ;  left✝² : d ≥ 0
  --> D : ∀ (x : X), |g0 x| ≤ d * S x;  e : ℝ;  left✝¹ : e ≥ 0;  E : ∀ (x : X), |g1 x| ≤ e * S x;  j : ℝ
  --> left✝ : j ≥ 0;  J : ∀ᶠ (t : ℝ) in 𝓝 0, ∀ (x : X), |g t x - g0 x - t * g1 x| ≤ j * t ^ 2 * S x
  simp only [Pi.one_apply, mul_one] at A B C
  --> A : ∀ (x : X), |f0 x| ≤ a;  B : ∀ (x : X), |f1 x| ≤ b
  --> C : ∀ᶠ (t : ℝ) in 𝓝 0, ∀ (x : X), |f t x - f0 x - t * f1 x| ≤ c * t ^ 2
  refine ⟨(c+a+b)*j+c*(d+e)+b*e, by positivity, ?_⟩
  --> ⊢ ∀ᶠ (t : ℝ) in 𝓝 0, ∀ (x : X), … ≤ ((c + a + b) * j + c * (d + e) + b * e) * t ^ 2 * S x
  filter_upwards [C, J, small 1] with t C J T x
  --> t : ℝ;  C : ∀ (x : X), |f t x - f0 x - t * f1 x| ≤ c * t ^ 2
  --> J : ∀ (x : X), |g t x - g0 x - t * g1 x| ≤ j * t ^ 2 * S x;  T : |t| * 1 < 1;  x : X
  rw [mul_one] at T
  --> T : |t| < 1
  have C' : |f t x - f0 x - t*f1 x| ≤ c := by grw [C, ← sq_abs, T.le]; /-> ⊢ c * 1 ^ 2 ≤ c -/ simp
  have u : |(f t x - f0 x - t*f1 x)+f0 x+t*f1 x| ≤ c+a+b := by grw [abs_add_three, abs_mul, T.le, C', A, B]; /-> ⊢ c + a + 1 * b ≤ c + a + b -/ simp
  have v : |g0 x+t*g1 x| ≤ d*S x+e*S x := by grw [abs_add_le, abs_mul, T.le, D, E]; /-> ⊢ d * S x + 1 * (e * S x) ≤ d * S x + e * S x -/ simp
  rw [show f t x*g t x - f0 x*g0 x - t*(f0 x*g1 x+f1 x*g0 x) = ((f t x - f0 x - t*f1 x)+f0 x+t*f1 x)*(g t x-g0 x-t*g1 x) + (f t x - f0 x - t*f1 x)*(g0 x+t*g1 x) + t^2*f1 x*g1 x by ring]
  --> ⊢ |(f t x - f0 x - t * f1 x + f0 x + t * f1 x) * (g t x - g0 x - t * g1 x) + (f t x - f0 x - t * f1 x) * (g0 x + t * g1 x) + t ^ 2 * f1 x * g1 x| ≤ …
  grw [abs_add_three]; simp only [abs_mul, abs_sq]; grw [u, J, C, v, B, E]; /-> ⊢ (c + a + b) * (j * t ^ 2 * S x) + c * t ^ 2 * (d * S x + e * S x) + t ^ 2 * b * (e * S x) ≤ … -/ linarith
lemma Ex.cm (h : Ex f f0 f1 S) (c : ℝ) : Ex (fun t x => c * f t x) (fun x => c*f0 x) (fun x => c*f1 x) S := by simpa using (Bd.c c).ex.mul h
lemma Ex.tm (h : Ex f f0 f1 S) : Ex (fun t x => t * f t x) (fun _ => 0) f0 S := by
  simpa using Ex.mul (f := fun t _ => t) ⟨.zero, .c 1, 0, le_rfl, by simp⟩ h
lemma Ex.sum {ι} {f : ι → ℝ → X → ℝ} {a b : ι → X → ℝ} (s : Finset ι) (h : ∀ i, Ex (f i) (a i) (b i) S) : Ex (fun t x => ∑ i ∈ s, f i t x) (fun x => ∑ i ∈ s, a i x) (fun x => ∑ i ∈ s, b i x) S := by
  induction s using Finset.cons_induction with
  --> ⊢ Ex (fun t x => ∑ i ∈ ∅, f i t x) (fun x => ∑ i ∈ ∅, a i x) (fun x => ∑ i ∈ ∅, b i x) S
  | empty => exact Bd.zero.ex
  --> i : ι;  h✝ : i ∉ s
  --> ih : Ex (fun t x => ∑ i ∈ s, f i t x) (fun x => ∑ i ∈ s, a i x) (fun x => ∑ i ∈ s, b i x) S
  --> ⊢ Ex (fun t x => ∑ i ∈ Finset.cons i s h✝, f i t x) (fun x => ∑ i ∈ Finset.cons i s h✝, a i x) (fun x => ∑ i ∈ Finset.cons i s h✝, b i x) S
  | cons i s _ ih => simpa only [Finset.sum_cons] using (h i).add ih
lemma Ex.prod {ι} {f : ι → ℝ → X → ℝ} {b : ι → X → ℝ} (s : Finset ι) (h : ∀ i, Ex (f i) (fun _ => 1) (b i) 1) : Ex (fun t x => ∏ i ∈ s, f i t x) (fun x => 1) (fun x => ∑ i ∈ s, b i x) 1 := by
  induction s using Finset.cons_induction with
  --> ⊢ Ex (fun t x => ∏ i ∈ ∅, f i t x) (fun x => 1) (fun x => ∑ i ∈ ∅, b i x) 1
  | empty => exact (Bd.c 1).ex
  --> i : ι;  h✝ : i ∉ s;  ih : Ex (fun t x => ∏ i ∈ s, f i t x) (fun x => 1) (fun x => ∑ i ∈ s, b i x) 1
  --> ⊢ Ex (fun t x => ∏ i ∈ Finset.cons i s h✝, f i t x) (fun x => 1) (fun x => ∑ i ∈ Finset.cons i s h✝, b i x) 1
  | cons i s _ ih => simpa [add_comm] using (h i).mul ih
lemma Bd.exp (h : Bd f1 1) : Ex (fun t x => Real.exp (t*f1 x)) (fun _ => 1) f1 1 := by
  refine ⟨.c 1, h, ?_⟩
  --> ⊢ ∃ C ≥ 0, ∀ᶠ (t : ℝ) in 𝓝 0, ∀ (x : X), |Real.exp (t * f1 x) - 1 - t * f1 x| ≤ C * t ^ 2 * 1 x
  obtain ⟨C, _, h⟩ := h; simp at h
  --> C : ℝ;  left✝ : C ≥ 0;  h : ∀ (x : X), |f1 x| ≤ C
  refine ⟨C^2, by positivity, (small C).mono fun t T x => ?_⟩
  --> t : ℝ;  T : |t| * C < 1;  x : X  ⊢ |Real.exp (t * f1 x) - 1 - t * f1 x| ≤ C ^ 2 * t ^ 2 * 1 x
  grw [Real.abs_exp_sub_one_sub_id_le (by grw [abs_mul, h, T]), mul_pow, ← sq_abs (f1 x), h]; /-> ⊢ t ^ 2 * C ^ 2 ≤ C ^ 2 * t ^ 2 * 1 x -/ simp [mul_comm]
lemma Ex.half (h : Ex f (fun _ => 1) f1 1) : ∀ᶠ t in 𝓝 0, ∀ x, 0 ≤ f t x ∧ f t x ≤ 2 := by
  obtain ⟨-, ⟨b, _, B⟩, c, _, C⟩ := h
  --> b : ℝ;  left✝¹ : b ≥ 0;  B : ∀ (x : X), |f1 x| ≤ b * 1 x;  c : ℝ;  left✝ : c ≥ 0
  --> C : ∀ᶠ (t : ℝ) in 𝓝 0, ∀ (x : X), |f t x - 1 - t * f1 x| ≤ c * t ^ 2 * 1 x
  simp only [Pi.one_apply, mul_one] at B C
  --> B : ∀ (x : X), |f1 x| ≤ b;  C : ∀ᶠ (t : ℝ) in 𝓝 0, ∀ (x : X), |f t x - 1 - t * f1 x| ≤ c * t ^ 2
  have : ∀ᶠ t : ℝ in 𝓝 0, c*t^2+|t| * b < 1 := ContinuousAt.eventually_lt (by fun_prop) (by fun_prop) (by simp)
  filter_upwards [C, this] with t C T x
  --> t : ℝ;  C : ∀ (x : X), |f t x - 1 - t * f1 x| ≤ c * t ^ 2;  T : c * t ^ 2 + |t| * b < 1;  x : X
  have : |t*f1 x| ≤ |t| * b := by grw [abs_mul, B]
  have := abs_le.1 this; have := abs_le.1 (C x); /-> this✝ : -(|t| * b) ≤ t * f1 x ∧ t * f1 x ≤ |t| * b;  this : -(c * t ^ 2) ≤ f t x - 1 - t * f1 x ∧ f t x - 1 - t * f1 x ≤ c * t ^ 2 -/ constructor <;> linarith
lemma frc {d e : Space} {L : ℝ} (h : ‖e‖ ≤ L*‖d‖) : |⟪d,e⟫/‖d‖^3| ≤ L/‖d‖ := by
  by_cases z : ‖d‖ = 0
  --> z : ‖d‖ = 0
  · simp [z]
  --> z : ¬‖d‖ = 0
  grw [abs_div, abs_real_inner_le_norm, h, abs_pow, abs_norm]; apply le_of_eq; /-> ⊢ ‖d‖ * (L * ‖d‖) / ‖d‖ ^ 3 = L / ‖d‖ -/ field_simp
lemma coul {d e : Space} {L : ℝ} (h : ‖e‖ ≤ L*‖d‖) (l0 : 0 ≤ L) (l : L ≤ 1/2) : |1/‖d+e‖ - 1/‖d‖ + ⟪d,e⟫/‖d‖^3| ≤ 3*L^2/‖d‖ := by
  obtain z | z := (norm_nonneg d).eq_or_lt
  --> z : 0 = ‖d‖
  · have : e = 0 := by simpa [← z] using h
    simp [← z, this]
  --> z : 0 < ‖d‖
  have a : |‖d+e‖-‖d‖| ≤ L*‖d‖ := le_trans (by simpa using abs_norm_sub_norm_le (d+e) d) h
  have b : ‖d‖/2 ≤ ‖d+e‖ := by nlinarith [(abs_le.1 a).1]
  have c : 0 < ‖d+e‖ := by linarith
  have : 1/‖d+e‖ - 1/‖d‖ + ⟪d,e⟫/‖d‖^3 = (‖d+e‖-‖d‖)^2/(‖d‖^2*‖d+e‖) + (‖d+e‖-‖d‖)^2/(2*‖d‖^3) + -(‖e‖^2/(2*‖d‖^3)) := by
    rw [show ⟪d,e⟫ = (‖d+e‖^2-‖d‖^2-‖e‖^2)/2 by linarith [norm_add_sq_real d e]]; field_simp; /-> ⊢ ‖d‖ ^ 2 * (‖d‖ - ‖d + e‖) * 2 + ‖d + e‖ * (‖d + e‖ ^ 2 - ‖d‖ ^ 2 - ‖e‖ ^ 2) = (‖d + e‖ - ‖d‖) ^ 2 * (‖d‖ * 2 + ‖d + e‖) + -(‖d + e‖ * ‖e‖ ^ 2) -/ ring
  rw [this]; grw [abs_add_three]; simp only [abs_neg, abs_div, abs_mul, abs_pow, abs_norm, abs_two]
  --> ⊢ |‖d + e‖ - ‖d‖| ^ 2 / (‖d‖ ^ 2 * ‖d + e‖) + |‖d + e‖ - ‖d‖| ^ 2 / (2 * ‖d‖ ^ 3) + ‖e‖ ^ 2 / (2 * ‖d‖ ^ 3) ≤ 3 * L ^ 2 / ‖d‖
  grw [a, h]
  --> ⊢ (L * ‖d‖) ^ 2 / (‖d‖ ^ 2 * ‖d + e‖) + (L * ‖d‖) ^ 2 / (2 * ‖d‖ ^ 3) + (L * ‖d‖) ^ 2 / (2 * ‖d‖ ^ 3) ≤ 3 * L ^ 2 / ‖d‖
  trans (L*‖d‖)^2/(‖d‖^2*(‖d‖/2)) + (L*‖d‖)^2/(2*‖d‖^3) + (L*‖d‖)^2/(2*‖d‖^3)
  --> ⊢ … ≤ (L * ‖d‖) ^ 2 / (‖d‖ ^ 2 * (‖d‖ / 2)) + (L * ‖d‖) ^ 2 / (2 * ‖d‖ ^ 3) + (L * ‖d‖) ^ 2 / (2 * ‖d‖ ^ 3)
  · gcongr
  --> ⊢ (L * ‖d‖) ^ 2 / (‖d‖ ^ 2 * (‖d‖ / 2)) + (L * ‖d‖) ^ 2 / (2 * ‖d‖ ^ 3) + (L * ‖d‖) ^ 2 / (2 * ‖d‖ ^ 3) ≤ 3 * L ^ 2 / ‖d‖
  apply le_of_eq; field_simp; /-> ⊢ L ^ 2 * (2 ^ 2 + 1 + 1) = L ^ 2 * 2 * 3 -/ ring
lemma Ex.coul {d e : X → Space} {u : X → ℝ} {L : ℝ} (l : 0 ≤ L) (h : ∀ x, ‖e x‖ ≤ L*‖d x‖) (s : ∀ x, 1/‖d x‖*u x^2 ≤ S x) :
    Ex (fun t x => 1/‖d x + t • e x‖*u x^2) (fun x => 1/‖d x‖*u x^2) (fun x => -(⟪d x, e x⟫/‖d x‖^3*u x^2)) S := by
  refine ⟨⟨1, by simp, fun x => by simpa using s x⟩, ⟨L, l, fun x => ?_⟩, 3*L^2, by positivity, (small (2*L)).mono fun t T x => ?_⟩
  --> x : X  ⊢ |(fun x => -(⟪d x, e x⟫ / ‖d x‖ ^ 3 * u x ^ 2)) x| ≤ L * S x
  · grw [← s, abs_neg, abs_mul, frc (h x), abs_sq]; apply le_of_eq; /-> ⊢ L / ‖d x‖ * u x ^ 2 = L * (1 / ‖d x‖ * u x ^ 2) -/ ring
  --> t : ℝ;  T : |t| * (2 * L) < 1;  x : X
  --> ⊢ |1 / ‖d x + t • e x‖ * u x ^ 2 - 1 / ‖d x‖ * u x ^ 2 - t * -(⟪d x, e x⟫ / ‖d x‖ ^ 3 * u x ^ 2)| ≤ 3 * L ^ 2 * t ^ 2 * S x
  have := _root_.coul (d := d x) (e := t • e x) (L := |t| * L) (by grw [norm_smul, h, mul_assoc]; rfl) (by positivity) (by linarith)
  --> this : |1 / ‖d x + t • e x‖ - 1 / ‖d x‖ + ⟪d x, t • e x⟫ / ‖d x‖ ^ 3| ≤ 3 * (|t| * L) ^ 2 / ‖d x‖
  have := mul_le_mul_of_nonneg_right this (abs_nonneg (u x^2))
  --> this : … * |u x ^ 2| ≤ 3 * (|t| * L) ^ 2 / ‖d x‖ * |u x ^ 2|
  rw [← abs_mul, abs_sq, mul_pow, sq_abs, inner_smul_right] at this
  --> this : |(1 / ‖d x + t • e x‖ - 1 / ‖d x‖ + t * ⟪d x, e x⟫ / ‖d x‖ ^ 3) * u x ^ 2| ≤ 3 * (t ^ 2 * L ^ 2) / ‖d x‖ * u x ^ 2
  grw [← s]; convert this using 1
  --> ⊢ … = |(1 / ‖d x + t • e x‖ - 1 / ‖d x‖ + t * ⟪d x, e x⟫ / ‖d x‖ ^ 3) * u x ^ 2|
  · congr 1; /-> ⊢ 1 / ‖d x + t • e x‖ * u x ^ 2 - 1 / ‖d x‖ * u x ^ 2 - t * -(⟪d x, e x⟫ / ‖d x‖ ^ 3 * u x ^ 2) = (1 / ‖d x + t • e x‖ - 1 / ‖d x‖ + t * ⟪d x, e x⟫ / ‖d x‖ ^ 3) * u x ^ 2 -/ ring
  --> ⊢ 3 * L ^ 2 * t ^ 2 * (1 / ‖d x‖ * u x ^ 2) = 3 * (t ^ 2 * L ^ 2) / ‖d x‖ * u x ^ 2
  · ring
def ent (A : Space →L[ℝ] Space) (i j : Fin 3) : ℝ := A (EuclideanSpace.single j 1) i
def trc (A : Space →L[ℝ] Space) : ℝ := ent A 0 0 + ent A 1 1 + ent A 2 2
lemma Ex.det {A : X → Space →L[ℝ] Space} {L : ℝ} (l : 0 ≤ L) (h : ∀ x, ‖A x‖ ≤ L) : Ex (fun t x => (1+t • A x).det) (fun _ => 1) (fun x => trc (A x)) 1 := by
  have e (i j) := (Bd.c (if i = j then 1 else 0)).ex.add (Bd.ex (f0 := fun x => ent (A x) i j) (S := 1) ⟨L, l, fun x => by
    --> i j : Fin 3;  x : X  ⊢ |(fun x => ent (A x) i j) x| ≤ L * 1 x
    refine (PiLp.norm_apply_le (A x (EuclideanSpace.single j 1)) i).trans (((A x).le_opNorm _).trans ?_); simpa using h x⟩).tm
  --> e : ∀ (i j : Fin 3), Ex (fun t x => (if i = j then 1 else 0) + t * ent (A x) i j) (fun x => (if i = j then 1 else 0) + 0) (fun x => 0 + ent (A x) i j) 1
  have p (a b c) := ((e 0 a).mul (e 1 b)).mul (e 2 c)
  refine ((((p 0 1 2).add (p 1 2 0)).add (p 2 0 1)).add ((((p 0 2 1).add (p 1 0 2)).add (p 2 1 0)).cm (-1))).cg (fun t x => ?_) (by simp) (fun x => by simp [trc]; /-> x : X  ⊢ ent (A x) 0 0 + ent (A x) 1 1 + ent (A x) 2 2 = ent (A x) 2 2 + (ent (A x) 1 1 + ent (A x) 0 0) -/ ring)
  --> t : ℝ;  x : X  ⊢ (long)
  rw [ContinuousLinearMap.det, ← LinearMap.det_toMatrix (EuclideanSpace.basisFun (Fin 3) ℝ).toBasis, Matrix.det_fin_three]
  simp only [LinearMap.toMatrix_apply]; simp [ent]; ring
end

structure Fld (G : Space → Space) (M : Space → ℝ) (L : ℝ) : Prop where
  g : ContDiff ℝ ∞ G
  m : Sm M
  l : 0 ≤ L
  dg : ∀ z, ‖fderiv ℝ G z‖ ≤ L
  z : ∀ a, G (ns a) = 0
variable {G : Space → Space} {M : Space → ℝ} {L : ℝ}
lemma Fld.lip (h : Fld G M L) (x y) : ‖G x - G y‖ ≤ L*‖x-y‖ :=
  convex_univ.norm_image_sub_le_of_norm_fderiv_le (fun z _ => h.g.differentiable (by simp) z) (fun z _ => h.dg z) trivial trivial
lemma Fld.lipn (h : Fld G M L) (a x) : ‖G x‖ ≤ L*‖x-ns a‖ := by simpa [h.z] using h.lip x (ns a)
def Fo (G : Space → Space) (z : Space) : ℝ := ∑ a, Zs a * (⟪z - ns a, G z⟫/‖z - ns a‖^3)
def Bf (G : Space → Space) (M : Space → ℝ) (x : Cf 26) (u : ℝ) (p : Cf 26) : ℝ :=
  ∑ i, (⟪p i, fderiv ℝ G (x i) (p i)⟫ + u * fderiv ℝ M (x i) (p i)) - (∑ i, Fo G (x i))*u^2 + (∑ i, ∑ j, ⟪x i - x j, G (x i) - G (x j)⟫/‖x i - x j‖^3)*u^2/2
def Hy (G : Space → Space) (M : Space → ℝ) (x : Cf 26) (u : ℝ) (p : Cf 26) : ℝ := (∑ i, (2*M (x i) - trc (fderiv ℝ G (x i)))) * qf x u p + Bf G M x u p
def Ph (G : Space → Space) (t : ℝ) (x : Cf 26) : Cf 26 := fun i => x i + t • G (x i)
def Jc (G : Space → Space) (M : Space → ℝ) (t : ℝ) (x : Cf 26) : ℝ := ∏ i, (1+t • fderiv ℝ G (x i)).det * Real.exp (t*(-2*M (x i)))
def qt (G : Space → Space) (M : Space → ℝ) (t : ℝ) (x : Cf 26) (u : ℝ) (p : Cf 26) : ℝ :=
  (∑ i, (‖p i‖^2 - 2*t*(⟪p i, fderiv ℝ G (x i) (p i)⟫ + u * fderiv ℝ M (x i) (p i)) - t^2*‖fderiv ℝ G (x i) (p i)‖^2))/2 + Pot (Ph G t x)*u^2
lemma Fld.exJ (h : Fld G M L) {X : Type} (x : X → Cf 26) : Ex (fun t y => Jc G M t (x y)) (fun _ => 1) (fun y => ∑ i, -(2*M (x y i) - trc (fderiv ℝ G (x y i)))) 1 := by
  obtain ⟨C, hC⟩ := h.m.s.exists_bound_of_continuous h.m.c
  --> C : ℝ;  hC : ∀ (x : Space), ‖M x‖ ≤ C
  exact Ex.prod _ fun i => ((Ex.det h.l fun y => h.dg (x y i)).mul ((Bd.c (-2)).mul (g0 := fun y => M (x y i)) ⟨C, (norm_nonneg _).trans (hC 0), fun y => by simpa using hC _⟩).exp).cg (fun _ _ => rfl) (by simp) fun y => by ring
lemma le_s {ι} [Fintype ι] (f : ι → ℝ) (i) (h : ∀ i, 0 ≤ f i := by intro _; positivity) : f i ≤ ∑ j, f j := Finset.single_le_sum (fun i _ => h i) (Finset.mem_univ i)
lemma Fld.exq (h : Fld G M L) {X : Type} (x p : X → Cf 26) (u : X → ℝ) : Ex (fun t y => qt G M t (x y) (u y) (p y)) (fun y => qf (x y) (u y) (p y)) (fun y => -Bf G M (x y) (u y) (p y)) (fun y => Sf (x y) (u y) (p y)) := by
  set S := fun y => Sf (x y) (u y) (p y)
  --> ⊢ Ex … (fun y => qf (x y) (u y) (p y)) … S
  have l := h.l
  --> l : 0 ≤ L
  have b (y) : ∑ i, ‖p y i‖^2 ≤ S y ∧ u y^2 ≤ S y ∧ (∑ i, Att (x y i))*u y^2 ≤ S y ∧ Ree (x y)*u y^2 ≤ S y := by
    have a := sq_nonneg (u y); have := mul_nonneg (Ree0 (x y)) a
    --> a : 0 ≤ u y ^ 2;  this : 0 ≤ Ree (x y) * u y ^ 2
    have := mul_nonneg (Finset.sum_nonneg (s := .univ) fun i _ => Att0 (x y i)) a
    --> this : 0 ≤ (∑ i, Att (x y i)) * u y ^ 2
    have : 0 ≤ ∑ i, ‖p y i‖^2 := by positivity
    simp only [S, Sf]; /-> ⊢ ∑ i, ‖p y i‖ ^ 2 ≤ ∑ i, ‖p y i‖ ^ 2 + (1 + ∑ i, Att (x y i) + Ree (x y)) * u y ^ 2 ∧ u y ^ 2 ≤ ∑ i, ‖p y i‖ ^ 2 + (1 + ∑ i, Att (x y i) + Ree (x y)) * u y ^ 2 ∧ (∑ i, Att (x y i)) * u y ^ 2 ≤ ∑ i, ‖p y i‖ ^ 2 + (1 + ∑ i, Att (x y i) + Ree (x y)) * u y ^ 2 ∧ Ree (x y) * u y ^ 2 ≤ ∑ i, ‖p y i‖ ^ 2 + (1 + ∑ i, Att (x y i) + Ree (x y)) * u y ^ 2 -/ refine ⟨?_, ?_, ?_, ?_⟩ <;> linarith
  have b1 (y i) : ‖p y i‖^2 ≤ S y := (le_s (fun i => ‖p y i‖^2) i).trans (b y).1
  obtain ⟨C, hC⟩ := (h.m.s.fderiv ℝ).exists_bound_of_continuous h.m.cf
  --> C : ℝ;  hC : ∀ (x : Space), ‖fderiv ℝ M x‖ ≤ C
  have c0 := (norm_nonneg _).trans (hC 0)
  --> c0 : 0 ≤ C
  have A (y i) := (fderiv ℝ G (x y i)).le_of_opNorm_le (h.dg _) (p y i)
  --> A : ∀ (y : X) (i : Fin 26), ‖(fderiv ℝ G (x y i)) (p y i)‖ ≤ L * ‖p y i‖
  have k0 : Bd (fun y => u y^2) S := ⟨1, by simp, fun y => by simpa using (b y).2.1⟩
  have k1 (i) : Bd (fun y => ‖p y i‖^2) S := ⟨1, by simp, fun y => by simpa using b1 y i⟩
  have k2 (i) : Bd (fun y => ⟪p y i, fderiv ℝ G (x y i) (p y i)⟫) S := ⟨L, l, fun y => by grw [abs_real_inner_le_norm, A, ← b1 y i]; /-> i : Fin 26;  y : X  ⊢ ‖p y i‖ * (L * ‖p y i‖) ≤ L * ‖p y i‖ ^ 2 -/ linarith⟩
  have k3 (i) : Bd (fun y => u y * fderiv ℝ M (x y i) (p y i)) S := ⟨C, c0, fun y => by
    --> i : Fin 26;  y : X  ⊢ |(fun y => u y * (fderiv ℝ M (x y i)) (p y i)) y| ≤ C * S y
    have := (fderiv ℝ M (x y i)).le_of_opNorm_le (hC _) (p y i)
    --> this : ‖(fderiv ℝ M (x y i)) (p y i)‖ ≤ C * ‖p y i‖
    rw [Real.norm_eq_abs] at this
    --> this : |(fderiv ℝ M (x y i)) (p y i)| ≤ C * ‖p y i‖
    grw [abs_mul, this, mul_left_comm]; gcongr; /-> ⊢ |u y| * ‖p y i‖ ≤ S y -/ linarith [b1 y i, (b y).2.1, sq_abs (u y), sq_nonneg (|u y|-‖p y i‖)]⟩
  have k4 (i) : Bd (fun y => ‖fderiv ℝ G (x y i) (p y i)‖^2) S := ⟨L^2, by positivity, fun y => by grw [abs_sq, A, ← b1 y i]; /-> i : Fin 26;  y : X  ⊢ (L * ‖p y i‖) ^ 2 ≤ L ^ 2 * ‖p y i‖ ^ 2 -/ linarith⟩
  have K := Ex.sum .univ fun i => ((k1 i).ex.add (((k2 i).add (k3 i)).ex.tm.cm (-2))).add ((k4 i).ex.tm.tm.cm (-1))
  --> K : Ex (fun t x_1 => ∑ i, (‖p x_1 i‖ ^ 2 + -2 * (t * (⟪p x_1 i, (fderiv ℝ G (x x_1 i)) (p x_1 i)⟫ + u x_1 * (fderiv ℝ M (x x_1 i)) (p x_1 i))) + -1 * (t * (t * ‖(fderiv ℝ G (x x_1 i)) (p x_1 i)‖ ^ 2)))) (fun x => ∑ i, (‖p x i‖ ^ 2 + -2 * 0 + -1 * 0)) (fun x_1 => ∑ i, (0 + -2 * (⟪p x_1 i, (fderiv ℝ G (x x_1 i)) (p x_1 i)⟫ + u x_1 * (fderiv ℝ M (x x_1 i)) (p x_1 i)) + -1 * 0)) S
  have R := Ex.sum .univ fun i => Ex.sum .univ fun j => Ex.coul (S := S) (u := u) l (fun y => h.lip (x y i) (x y j)) fun y => le_trans (mul_le_mul_of_nonneg_right ((le_s (fun j => 1/‖x y i - x y j‖) j).trans (le_s (fun i => ∑ j, 1/‖x y i - x y j‖) i)) (sq_nonneg _)) (b y).2.2.2
  --> R : Ex (fun t x_1 => ∑ i, ∑ i_1, 1 / ‖x x_1 i - x x_1 i_1 + t • (G (x x_1 i) - G (x x_1 i_1))‖ * u x_1 ^ 2) (fun x_1 => ∑ i, ∑ i_1, 1 / ‖x x_1 i - x x_1 i_1‖ * u x_1 ^ 2) (fun x_1 => ∑ i, ∑ i_1, -(⟪x x_1 i - x x_1 i_1, G (x x_1 i) - G (x x_1 i_1)⟫ / ‖x x_1 i - x x_1 i_1‖ ^ 3 * u x_1 ^ 2)) S
  have N := Ex.sum .univ fun i => Ex.sum .univ fun a => (Ex.coul (S := S) (u := u) l (fun y => h.lipn a (x y i)) fun y => le_trans (mul_le_mul_of_nonneg_right
    (((le_mul_of_one_le_left (by positivity) (Zs1 a)).trans (le_s (fun a => Zs a*(1/‖x y i - ns a‖)) a fun a => by have := Zs1 a; positivity)).trans (le_s (fun i => Att (x y i)) i fun _ => Att0 _)) (sq_nonneg _)) (b y).2.2.1).cm (Zs a)
  --> N : Ex (fun t x_1 => ∑ i, ∑ i_1, Zs i_1 * (1 / ‖x x_1 i - ns i_1 + t • G (x x_1 i)‖ * u x_1 ^ 2)) (fun x_1 => ∑ i, ∑ i_1, Zs i_1 * (1 / ‖x x_1 i - ns i_1‖ * u x_1 ^ 2)) (fun x_1 => ∑ i, ∑ i_1, Zs i_1 * -(⟪x x_1 i - ns i_1, G (x x_1 i)⟫ / ‖x x_1 i - ns i_1‖ ^ 3 * u x_1 ^ 2)) S
  have e1 (t : ℝ) (a b c d : Space) : a + t • c - (b + t • d) = a - b + t • (c-d) := by module
  refine ((((K.add R).cm (1/2)).add (N.cm (-1))).add (k0.ex.cm E1)).cg (fun t y => ?_) (fun y => ?_) (fun y => ?_)
  --> t : ℝ;  y : X
  --> ⊢ qt G M t (x y) (u y) (p y) = 1 / 2 * (∑ i, (‖p y i‖ ^ 2 + -2 * (t * (⟪p y i, (fderiv ℝ G (x y i)) (p y i)⟫ + u y * (fderiv ℝ M (x y i)) (p y i))) + -1 * (t * (t * ‖(fderiv ℝ G (x y i)) (p y i)‖ ^ 2))) + ∑ i, ∑ i_1, 1 / ‖x y i - x y i_1 + t • (G (x y i) - G (x y i_1))‖ * u y ^ 2) + -1 * ∑ i, ∑ i_1, Zs i_1 * (1 / ‖x y i - ns i_1 + t • G (x y i)‖ * u y ^ 2) + E1 * u y ^ 2
  all_goals
    simp only [qt, qf, Bf, Pot, Ree, Att, Fo, Ph, e1, add_sub_right_comm _ _ (ns _), mul_neg, ← mul_assoc, mul_zero, add_zero, zero_add, Finset.sum_neg_distrib, Finset.sum_add_distrib, Finset.sum_sub_distrib, ← Finset.sum_mul, ← Finset.mul_sum]
    ring
lemma Fld.move (h : Fld G M L) {t : ℝ} (T : |t| * L < 1) (J0 : ∀ x, 0 ≤ Jc G M t x) {ψ : Cf 26 → ℝ} (s : Sm ψ) (P : Pauli 13 ψ) :
    ∃ φ, Sm φ ∧ Pauli 13 φ ∧ Ge (fun x => Jc G M t x * φ x^2) (∫ x, ψ x^2) ∧ ∃ f, Integrable f ∧ ∫ x, f x = ∫ x, qd ψ x ∧ ∀ x, Jc G M t x * qt G M t x (φ x) (Dg φ x) ≤ f x := by
  have l := h.l; have g := h.g; have m := h.m.d
  --> l : 0 ≤ L;  g : ContDiff ℝ ∞ G;  m : ContDiff ℝ ∞ M
  have A : ApproximatesLinearOn (fun z => z + t • G z) (ContinuousLinearEquiv.refl ℝ Space : Space →L[ℝ] Space) univ ⟨|t| * L, by positivity⟩ := fun x _ y _ => by
    --> x : Space;  x✝¹ : x ∈ univ;  y : Space;  x✝ : y ∈ univ
    --> ⊢ ‖(fun z => z + t • G z) x - (fun z => z + t • G z) y - ↑(ContinuousLinearEquiv.refl ℝ Space) (x - y)‖ ≤ ↑⟨|t| * L, ⋯⟩ * ‖x - y‖
    change ‖x + t • G x - (y + t • G y) - (x-y)‖ ≤ |t| * L*_
    --> ⊢ ‖x + t • G x - (y + t • G y) - (x - y)‖ ≤ |t| * L * ‖x - y‖
    rw [show x + t • G x - (y + t • G y) - (x-y) = t • (G x - G y) by module]; grw [norm_smul, h.lip, mul_assoc]; /-> ⊢ ‖t‖ * (L * ‖x - y‖) ≤ |t| * (L * ‖x - y‖) -/ rfl
  let H : Cf 26 ≃ₜ Cf 26 := .piCongrRight fun _ => A.toHomeomorph _ (.inr (by simp; /-> x✝ : Fin 26  ⊢ ⟨|t| * L, ⋯⟩ < 1 -/ exact T))
  have hH : ⇑H = Ph G t := rfl
  have d1 (z) : HasFDerivAt (fun z => z + t • G z) (1+t • fderiv ℝ G z) z := (hasFDerivAt_id z).add ((g.differentiable (by simp) z).hasFDerivAt.const_smul t)
  have d (x : Cf 26) (_ : x ∈ univ) : HasFDerivWithinAt (Ph G t) (ContinuousLinearMap.pi fun i => (1+t • fderiv ℝ G (x i)).comp (.proj i)) univ x :=
    by have := hasFDerivAt_pi.2 fun i => (d1 (x i)).comp x (hasFDerivAt_apply (𝕜 := ℝ) i x)
       --> this : HasFDerivAt (fun x i => ((fun z => z + t • G z) ∘ fun f => f i) x) (ContinuousLinearMap.pi fun i => (1 + t • fderiv ℝ G (x i)) ∘SL ContinuousLinearMap.proj i) x
       exact this.hasFDerivWithinAt
  let e (x : Cf 26) := Real.exp (t*∑ i, M (x i))
  have de (x : Cf 26) : |∏ i, (1+t • fderiv ℝ G (x i)).det| = Jc G M t x * e x^2 := by
    rw [← abs_of_nonneg (mul_nonneg (J0 x) (sq_nonneg (e x))), Jc, Finset.prod_mul_distrib, ← Real.exp_sum, ← Finset.mul_sum, ← Finset.mul_sum, mul_assoc, sq, ← Real.exp_add, ← Real.exp_add, show ∀ a : ℝ, t*(-2*a)+(t*a+t*a) = 0 from fun a => by ring, Real.exp_zero, mul_one]
  have cv (f : Cf 26 → ℝ) (I : Integrable f) : Integrable (fun x => Jc G M t x * e x^2 * f (Ph G t x)) ∧ ∫ x, Jc G M t x * e x^2 * f (Ph G t x) = ∫ x, f x := by
    have a := integrableOn_image_iff_integrableOn_abs_det_fderiv_smul volume .univ d (hH ▸ H.injective).injOn f
    --> a : IntegrableOn f (Ph G t '' univ) volume ↔ IntegrableOn (fun x => |(ContinuousLinearMap.pi fun i => (1 + t • fderiv ℝ G (x i)) ∘SL ContinuousLinearMap.proj i).det| • f (Ph G t x)) univ volume
    have b := integral_image_eq_integral_abs_det_fderiv_smul volume .univ d (hH ▸ H.injective).injOn f
    --> b : ∫ (x : Cf 26) in Ph G t '' univ, f x = ∫ (x : Cf 26) in univ, |(ContinuousLinearMap.pi fun i => (1 + t • fderiv ℝ G (x i)) ∘SL ContinuousLinearMap.proj i).det| • f (Ph G t x)
    simp only [image_univ, (hH ▸ H.surjective).range_eq, ContinuousLinearMap.det_pi, de, integrableOn_univ, Measure.restrict_univ, smul_eq_mul] at a b
    --> a : Integrable f volume ↔ Integrable (fun x => Jc G M t x * e x ^ 2 * f (Ph G t x)) volume
    --> b : ∫ (x : Cf 26), f x = ∫ (x : Cf 26), Jc G M t x * e x ^ 2 * f (Ph G t x)
    exact ⟨a.1 I, b.symm⟩
  let φ (x) := e x * ψ (Ph G t x)
  have S : Sm φ := ⟨.mul (by fun_prop) (s.d.comp (by unfold Ph; fun_prop)), (s.s.comp_homeomorph H).mul_left⟩
  refine ⟨φ, S, fun i j a b x => ?_, (ge0 (cv _ s.i2).1).cg (fun x => by simp only [φ]; ring) (cv _ s.i2).2.ge, _, (cv _ s.iq).1, (cv _ s.iq).2, fun x => ?_⟩
  --> i j : Fin 26;  a : i ≠ j;  b : ↑i < 13 ↔ ↑j < 13;  x : Fin 26 → Space
  --> ⊢ φ (x ∘ ⇑(Equiv.swap i j)) = -φ x
  · simp only [φ, e, Function.comp_apply]; rw [Equiv.sum_comp (Equiv.swap i j) fun i => M (x i), ← mul_neg, ← P i j a b]; /-> ⊢ Real.exp (t * ∑ i, M (x i)) * ψ (Ph G t (x ∘ ⇑(Equiv.swap i j))) = Real.exp (t * ∑ i, M (x i)) * ψ (Ph G t x ∘ ⇑(Equiv.swap i j)) -/ rfl
  --> x : Cf 26  ⊢ Jc G M t x * qt G M t x (φ x) (Dg φ x) ≤ Jc G M t x * e x ^ 2 * qd ψ (Ph G t x)
  rw [mul_assoc]; refine mul_le_mul_of_nonneg_left ?_ (J0 x)
  --> ⊢ qt G M t x (φ x) (Dg φ x) ≤ e x ^ 2 * qd ψ (Ph G t x)
  have K (i) (v) : ⟪Dg φ x i, v⟫ = e x * ⟪Dg ψ (Ph G t x) i, v + t • fderiv ℝ G (x i) v⟫ + t * φ x * fderiv ℝ M (x i) v := by
    have D : HasFDerivAt φ _ x := (((HasFDerivAt.fun_sum (u := .univ) fun j _ => (h.m.f (x j)).comp x (hasFDerivAt_apply (𝕜 := ℝ) j x)).const_mul t).exp).mul ((s.f _).comp x (hasFDerivWithinAt_univ.1 (d x trivial)))
    --> D : HasFDerivAt φ ((Real.exp (t * ∑ i, M (x i)) • fderiv ℝ ψ (Ph G t x) ∘SL ContinuousLinearMap.pi fun i => (1 + t • fderiv ℝ G (x i)) ∘SL ContinuousLinearMap.proj i) + ψ (Ph G t x) • Real.exp (t * ∑ i, M (x i)) • t • ∑ i, fderiv ℝ M (x i) ∘SL ContinuousLinearMap.proj i) x
    have a : (ContinuousLinearMap.pi fun i => (1+t • fderiv ℝ G (x i)).comp (.proj i) : Cf 26 →L[ℝ] Cf 26) (Pi.single i v) = Pi.single i (v + t • fderiv ℝ G (x i) v) := by
      funext j; /-> j : Fin 26  ⊢ … (Pi.single i v) j = Pi.single i (v + t • (fderiv ℝ G (x i)) v) j -/ by_cases k : j = i <;> simp [k]
    rw [Dg_inn, Dg_inn, D.fderiv, ← a]; simp [Pi.single_apply, apply_ite (fderiv ℝ M _), φ, e]; /-> ⊢ ψ (Ph G t x) * (Real.exp (t * ∑ i, M (x i)) * (t * (fderiv ℝ M (x i)) v)) = t * (Real.exp (t * ∑ i, M (x i)) * ψ (Ph G t x)) * (fderiv ℝ M (x i)) v -/ ring
  have := Finset.sum_le_sum (s := .univ) fun i _ => show ‖Dg φ x i‖^2 - 2*t*(⟪Dg φ x i, fderiv ℝ G (x i) (Dg φ x i)⟫ + φ x * fderiv ℝ M (x i) (Dg φ x i)) - t^2*‖fderiv ℝ G (x i) (Dg φ x i)‖^2 ≤ e x^2*‖Dg ψ (Ph G t x) i‖^2 by
    have a := K i (Dg φ x i)
    --> a : ⟪Dg φ x i, Dg φ x i⟫ = e x * ⟪Dg ψ (Ph G t x) i, Dg φ x i + t • (fderiv ℝ G (x i)) (Dg φ x i)⟫ + t * φ x * (fderiv ℝ M (x i)) (Dg φ x i)
    have b := sq_nonneg ‖e x • Dg ψ (Ph G t x) i - (Dg φ x i + t • fderiv ℝ G (x i) (Dg φ x i))‖
    --> b : 0 ≤ ‖e x • Dg ψ (Ph G t x) i - (Dg φ x i + t • (fderiv ℝ G (x i)) (Dg φ x i))‖ ^ 2
    simp only [norm_sub_sq_real, norm_add_sq_real, norm_smul, mul_pow, Real.norm_eq_abs, sq_abs, real_inner_smul_left, inner_smul_right, real_inner_self_eq_norm_sq] at a b
    --> a : ‖Dg φ x i‖ ^ 2 = …
    --> b : 0 ≤ e x ^ 2 * ‖Dg ψ (Ph G t x) i‖ ^ 2 - 2 * (e x * ⟪Dg ψ (Ph G t x) i, Dg φ x i + t • (fderiv ℝ G (x i)) (Dg φ x i)⟫) + (‖Dg φ x i‖ ^ 2 + 2 * (t * ⟪Dg φ x i, (fderiv ℝ G (x i)) (Dg φ x i)⟫) + t ^ 2 * ‖(fderiv ℝ G (x i)) (Dg φ x i)‖ ^ 2)
    linarith
  --> this : ∑ i, (‖Dg φ x i‖ ^ 2 - 2 * t * (⟪Dg φ x i, (fderiv ℝ G (x i)) (Dg φ x i)⟫ + φ x * (fderiv ℝ M (x i)) (Dg φ x i)) - t ^ 2 * ‖(fderiv ℝ G (x i)) (Dg φ x i)‖ ^ 2) ≤ ∑ i, e x ^ 2 * ‖Dg ψ (Ph G t x) i‖ ^ 2
  rw [← Finset.mul_sum] at this
  --> this : … ≤ e x ^ 2 * ∑ i, ‖Dg ψ (Ph G t x) i‖ ^ 2
  unfold qt qd qf; rw [show φ x^2 = _ from mul_pow _ _ _]; /-> ⊢ (∑ i, (‖Dg φ x i‖ ^ 2 - 2 * t * (⟪Dg φ x i, (fderiv ℝ G (x i)) (Dg φ x i)⟫ + φ x * (fderiv ℝ M (x i)) (Dg φ x i)) - t ^ 2 * ‖(fderiv ℝ G (x i)) (Dg φ x i)‖ ^ 2)) / 2 + Pot (Ph G t x) * (e x ^ 2 * ψ (Ph G t x) ^ 2) ≤ e x ^ 2 * ((∑ i, ‖Dg ψ (Ph G t x) i‖ ^ 2) / 2 + Pot (Ph G t x) * ψ (Ph G t x) ^ 2) -/ linarith
lemma Fld.gap (h : Fld G M L) {a b : ℝ} (a0 : 0 < a) (H : ∀ ψ : Cf 26 → ℝ, Sm ψ → Pauli 13 ψ → ∃ f, Ge f (a*(∫ x, ψ x^2) - b*∫ x, qd ψ x) ∧ ∀ᵐ x, f x ≤ Hy G M x (ψ x) (Dg ψ x)) :
    ∃ ε > 0, ∀ ψ : Cf 26 → ℝ, Sm ψ → Pauli 13 ψ → ε * ∫ x, ψ x^2 ≤ ∫ x, qd ψ x := by
  obtain ⟨C, c0, hC⟩ := ((h.exJ (X := Cf 26 × Cf 26 × ℝ) (·.1)).mul (h.exq (·.1) (·.2.1) (·.2.2))).r
  --> C : ℝ;  c0 : C ≥ 0
  --> hC : ∀ᶠ (t : ℝ) in 𝓝 0, ∀ (x : Cf 26 × Cf 26 × ℝ), |Jc G M t x.1 * qt G M t x.1 x.2.2 x.2.1 - 1 * qf x.1 x.2.2 x.2.1 - t * (1 * -Bf G M x.1 x.2.2 x.2.1 + (∑ i, -(2 * M (x.1 i) - trc (fderiv ℝ G (x.1 i)))) * qf x.1 x.2.2 x.2.1)| ≤ C * t ^ 2 * Sf x.1 x.2.2 x.2.1
  obtain ⟨D, -, hD⟩ := coer
  --> D : ℝ
  --> hD : ∀ (ψ : Cf 26 → ℝ), Sm ψ → Ge (fun x => -Sf x (ψ x) (Dg ψ x)) ((-4 * ∫ (x : Cf 26), qd ψ x) - D * ∫ (x : Cf 26), ψ x ^ 2)
  have e1 : ∀ᶠ t : ℝ in 𝓝 0, 0 < 1+t*b-4*C*t^2 := ContinuousAt.eventually_lt (by fun_prop) (by fun_prop) (by simp)
  have e2 : ∀ᶠ t : ℝ in 𝓝 0, 0 < a+C*D*t := ContinuousAt.eventually_lt (by fun_prop) (by fun_prop) (by simpa)
  obtain ⟨t, t0, hC, e1, e2, T, J⟩ := (hC.and (e1.and (e2.and ((small L).and (h.exJ (fun x => x)).half)))).exists_lt
  --> t : ℝ;  t0 : t < 0
  --> hC : ∀ (x : Cf 26 × Cf 26 × ℝ), |Jc G M t x.1 * qt G M t x.1 x.2.2 x.2.1 - 1 * qf x.1 x.2.2 x.2.1 - t * (1 * -Bf G M x.1 x.2.2 x.2.1 + (∑ i, -(2 * M (x.1 i) - trc (fderiv ℝ G (x.1 i)))) * qf x.1 x.2.2 x.2.1)| ≤ C * t ^ 2 * Sf x.1 x.2.2 x.2.1
  --> e1 : 0 < 1 + t * b - 4 * C * t ^ 2;  e2 : 0 < a + C * D * t;  T : |t| * L < 1
  --> J : ∀ (x : Cf 26), 0 ≤ Jc G M t x ∧ Jc G M t x ≤ 2
  have t1 := neg_pos.2 t0
  --> t1 : 0 < -t
  refine ⟨-t*(a+C*D*t)/2, by positivity, fun ψ s P => ?_⟩
  --> ψ : Cf 26 → ℝ;  s : Sm ψ;  P : Pauli 13 ψ
  --> ⊢ -t * (a + C * D * t) / 2 * ∫ (x : Cf 26), ψ x ^ 2 ≤ ∫ (x : Cf 26), qd ψ x
  obtain ⟨φ, S, P', N, f, I, e, l⟩ := h.move T (fun x => (J x).1) s P
  --> φ : (Fin 26 → Space) → ℝ;  S : Sm φ;  P' : Pauli 13 φ
  --> N : Ge (fun x => Jc G M t x * φ x ^ 2) (∫ (x : Cf 26), ψ x ^ 2);  f : Cf 26 → ℝ
  --> I : Integrable f volume;  e : ∫ (x : Cf 26), f x = ∫ (x : Cf 26), qd ψ x
  --> l : ∀ (x : Cf 26), Jc G M t x * qt G M t x (φ x) (Dg φ x) ≤ f x
  obtain ⟨g, k, ae⟩ := H φ S P'
  --> g : Cf 26 → ℝ;  k : Ge g ((a * ∫ (x : Cf 26), φ x ^ 2) - b * ∫ (x : Cf 26), qd φ x)
  --> ae : ∀ᵐ (x : Cf 26), g x ≤ Hy G M x (φ x) (Dg φ x)
  have A := ((ge0 S.iq).add (k.mul (-t))).add ((hD φ S).mul (C*t^2))
  --> A : Ge (fun x => qd φ x + -t * g x + C * t ^ 2 * -Sf x (φ x) (Dg φ x)) ((∫ (x : Cf (25 + 1)), qd φ x) + -t * ((a * ∫ (x : Cf 26), φ x ^ 2) - b * ∫ (x : Cf 26), qd φ x) + C * t ^ 2 * ((-4 * ∫ (x : Cf 26), qd φ x) - D * ∫ (x : Cf 26), φ x ^ 2))
  have B := A.2.trans (integral_mono_ae A.1 I (ae.mono fun x hx => by
    --> x : Cf 26;  hx : g x ≤ Hy G M x (φ x) (Dg φ x)
    --> ⊢ (fun x => qd φ x + -t * g x + C * t ^ 2 * -Sf x (φ x) (Dg φ x)) x ≤ f x
    have := (abs_le.1 (hC (x, Dg φ x, φ x))).1
    have hx := mul_le_mul_of_nonneg_left hx t1.le
    --> hx : -t * g x ≤ -t * Hy G M x (φ x) (Dg φ x)
    simp only [Finset.sum_neg_distrib, Hy, qd] at this hx ⊢; /-> hx : -t * g x ≤ -t * ((∑ i, (2 * M (x i) - trc (fderiv ℝ G (x i)))) * qf x (φ x) (Dg φ x) + Bf G M x (φ x) (Dg φ x));  this : -(C * t ^ 2 * Sf x (φ x) (Dg φ x)) ≤ Jc G M t x * qt G M t x (φ x) (Dg φ x) - 1 * qf x (φ x) (Dg φ x) - t * (1 * -Bf G M x (φ x) (Dg φ x) + (-∑ x_1, (2 * M (x x_1) - trc (fderiv ℝ G (x x_1)))) * qf x (φ x) (Dg φ x))  ⊢ qf x (φ x) (Dg φ x) + -t * g x + C * t ^ 2 * -Sf x (φ x) (Dg φ x) ≤ f x -/ linarith [l x]))
  --> B : (∫ (x : Cf (25 + 1)), qd φ x) + -t * ((a * ∫ (x : Cf 26), φ x ^ 2) - b * ∫ (x : Cf 26), qd φ x) + C * t ^ 2 * ((-4 * ∫ (x : Cf 26), qd φ x) - D * ∫ (x : Cf 26), φ x ^ 2) ≤ ∫ (x : Cf (25 + 1)), f x
  have N := N.le (S.i2.const_mul 2) fun x => mul_le_mul_of_nonneg_right (J x).2 (sq_nonneg _)
  --> N : ∫ (x : Cf 26), ψ x ^ 2 ≤ ∫ (x : Cf 26), 2 * φ x ^ 2
  rw [integral_const_mul] at N
  --> N : ∫ (x : Cf 26), ψ x ^ 2 ≤ 2 * ∫ (a : Cf 26), φ a ^ 2
  linarith [mul_le_mul_of_nonneg_left N (mul_pos t1 e2).le, mul_nonneg e1.le (Qpos S P')]
end PartD
section PartE
open Numerics
attribute [local irreducible] Numerics.nn Numerics.mm
def RR : ℝ := rr nn
def Cell (i : ℕ) (r : ℝ) : Prop := i < nn ∧ rr i ≤ r ∧ r ≤ rr (i+1)
lemma nn_pos : 0 < nn := by simp [nn]
def idx (r : ℝ) : ℕ := Nat.findGreatest (fun i => rr i ≤ r) (nn-1)
lemma idx_lt (r) : idx r < nn := (Nat.findGreatest_le _).trans_lt (Nat.sub_lt nn_pos one_pos)
def th (i : ℕ) (s : ℝ) : ℝ := Real.smoothTransition ((rr (i+1)^2 - s)/ds i)
def ip (v : ℕ → ℝ) (s : ℝ) : ℝ := ∑ i ∈ Finset.range nn, (v i - v (i+1)) * th i s
def It (f : ℝ → ℝ) (s : ℝ) : ℝ := -∫ t in RR^2..s, f t
structure Enc (f : ℝ → ℝ) (L H : ℕ → ℝ) : Prop where
  d : ContDiff ℝ ∞ f
  z : ∀ s, RR^2 ≤ s → f s = 0
  b : ∀ i < nn, ∀ s ∈ Icc (rr i^2) (rr (i+1)^2), min (L i) (L (i+1)) ≤ f s ∧ f s ≤ max (H i) (H (i+1))
lemma Enc.der {f L H} (h : Enc f L H) (s) : HasDerivAt (It f) (-f s) s := (h.d.continuous.integral_hasStrictDerivAt _ s).hasDerivAt.neg
lemma ip_d (v) : ContDiff ℝ ∞ (ip v) := ContDiff.sum fun i _ => contDiff_const.mul (Real.smoothTransition.contDiff.comp (by fun_prop))
@[fun_prop] lemma ip_c (v) : Continuous (ip v) := (ip_d v).continuous
def G2 := ip g2
def G1 := It G2
def G0 := It G1
def X1 := ip x1
def X0 := It X1
lemma minl {l h x : ℝ} (a : l ≤ x) (b : x ≤ h) (t : ℝ) : min (t*l) (t*h) ≤ t*x := by
  obtain k | k := le_total 0 t
  --> k : 0 ≤ t
  · exact min_le_of_left_le (by nlinarith)
  --> k : t ≤ 0
  · exact min_le_of_right_le (by nlinarith)
lemma maxl {l h x : ℝ} (a : l ≤ x) (b : x ≤ h) (t : ℝ) : t*x ≤ max (t*l) (t*h) := by
  have := minl a b (-t); grind
lemma mvt {f g : ℝ → ℝ} (d : ∀ s, HasDerivAt f (g s) s) {a b c : ℝ} (l : a ≤ b) (h : ∀ s ∈ Ioo a b, c ≤ g s) : c*(b-a) ≤ f b - f a := by
  obtain rfl | l := l.eq_or_lt; /-> l : a ≤ a;  h : ∀ s ∈ Ioo a a, c ≤ g s  ⊢ c * (a - a) ≤ f a - f a -/ simp
  --> l : a < b
  obtain ⟨s, m, e⟩ := exists_hasDerivAt_eq_slope f g l (fun s _ => (d s).continuousAt.continuousWithinAt) fun s _ => d s
  --> s : ℝ;  m : s ∈ Ioo a b;  e : g s = (f b - f a) / (b - a)
  exact (le_div_iff₀ (sub_pos.2 l)).1 (e ▸ h s m)
lemma aff (f : ℝ → ℝ) (v : ℕ → ℝ) {x : ℝ} (a : v 0 ≤ x) (b : x ≤ v 1) (e : ∀ x, f x = f 0 + (f 1 - f 0)*x) (h : ∀ j < 2, 0 ≤ f (v j)) : 0 ≤ f x := by
  have p := h 0 (by simp); have q := h 1 (by simp)
  --> p : 0 ≤ f (v 0);  q : 0 ≤ f (v 1)
  rw [e] at p q ⊢; /-> p : 0 ≤ f 0 + (f 1 - f 0) * v 0;  q : 0 ≤ f 0 + (f 1 - f 0) * v 1  ⊢ 0 ≤ f 0 + (f 1 - f 0) * x -/ obtain k | k := min_le_iff.1 (minl a b (f 1 - f 0)) <;> linarith
def sp (v : ℕ → ℝ) (i : ℕ) : ℝ := sl i (v i) (v (i+1))
def lin (v : ℕ → ℝ) (i : ℕ) (r : ℝ) : ℝ := v i + sp v i * (r - rr i)
lemma lin_d (v i r) : HasDerivAt (lin v i) (sp v i) r := ((((hasDerivAt_id r).sub_const _).const_mul _).const_add _).congr_deriv (mul_one _)
def SQ (i : ℕ) (X u : ℝ) (I : ℕ → ℝ) (t c r s θ : ℝ) : ℝ :=
  PP i*X^2 + 2*(c - lin aa i t)*X*u + (qq i - lin aa i t - t*sp aa i)*u^2
  - ∑ k ∈ Finset.range 3, (2*lin (bb k) i t*X*I k + 2*(lin (bb k) i t + t*sp (bb k) i)*u*I k + 2*r*s*lin (bb k) i t*(ww k i + θ*(ww k (i+1) - ww k i))*u^2
    + ∑ l ∈ Finset.range 3, (sp (Numerics.em k l) i*I k*I l + 2*s*lin (Numerics.em k l) i t*(ww l i + θ*(ww l (i+1) - ww l i))*u*I k))
lemma em_s (k l) : Numerics.em k l = Numerics.em l k := by funext i; unfold Numerics.em; congr 1; simp only [or_comm (a := k = 2)]; /-> i : ℕ  ⊢ (k * k / 2 + l * l / 2 + if l = 2 ∨ k = 2 then 1 else 0) + k % 2 + l % 2 = (l * l / 2 + k * k / 2 + if l = 2 ∨ k = 2 then 1 else 0) + l % 2 + k % 2 -/ ring
macro "r3" l:(Lean.Parser.Tactic.location)? : tactic => `(tactic| simp only [Finset.sum_range_succ, Finset.sum_range_zero, em_s 1 0, em_s 2 0, em_s 2 1] $[$l]?)
namespace Facts
variable (F : Facts)
include F
lemma rlt {i} (h : i < nn) : rr i < rr (i+1) := F.1.2.2.2 i h
lemma rle {i j} (a : i ≤ j) (b : j ≤ nn) : rr i ≤ rr j := by
  induction j, a using Nat.le_induction with
  --> b : i ≤ nn  ⊢ rr i ≤ rr i
  | base => rfl
  --> ih : j ≤ nn → rr i ≤ rr j;  b : j + 1 ≤ nn  ⊢ rr i ≤ rr (j + 1)
  | succ j _ ih => exact (ih (by omega)).trans (F.rlt b).le
lemma r0 {i} (h : i ≤ nn) : 0 ≤ rr i := F.1.1 ▸ F.rle (Nat.zero_le i) h
lemma R0 : 0 ≤ RR := F.r0 le_rfl
lemma sle {i j} (a : i ≤ j) (b : j ≤ nn) : rr i^2 ≤ rr j^2 := pow_le_pow_left₀ (F.r0 (a.trans b)) (F.rle a b) 2
lemma ds0 {i} (h : i < nn) : 0 < ds i := by have := F.rlt h; have := F.r0 h.le; unfold ds; /-> this✝ : rr i < rr (i + 1);  this : 0 ≤ rr i  ⊢ 0 < rr (i + 1) ^ 2 - rr i ^ 2 -/ nlinarith
lemma cell {r} (a : 0 ≤ r) (b : r ≤ RR) : Cell (idx r) r := by
  refine ⟨idx_lt r, Nat.findGreatest_spec (P := fun i => rr i ≤ r) (Nat.zero_le _) (F.1.1.trans_le a), ?_⟩
  --> ⊢ r ≤ rr (idx r + 1)
  have := idx_lt r
  --> this : idx r < nn
  by_cases e : idx r + 1 = nn
  --> e : idx r + 1 = nn
  · rwa [e]
  --> e : ¬idx r + 1 = nn
  · exact le_of_not_ge (Nat.findGreatest_is_greatest (P := fun i => rr i ≤ r) (n := nn-1) (Nat.lt_succ_self (idx r)) (by omega))
lemma c0 {i r} (c : Cell i r) : 0 ≤ r := (F.r0 c.1.le).trans c.2.1
lemma cR {i r} (c : Cell i r) : r ≤ RR := c.2.2.trans (F.rle c.1 le_rfl)
lemma cs {i r} (c : Cell i r) : r^2 ∈ Icc (rr i^2) (rr (i+1)^2) := ⟨pow_le_pow_left₀ (F.r0 c.1.le) c.2.1 2, pow_le_pow_left₀ (F.c0 c) c.2.2 2⟩
lemma idx_eq {i r} (h : i < nn) (m : r ∈ Ioo (rr i) (rr (i+1))) : idx r = i := by
  have c : Cell i r := ⟨h, m.1.le, m.2.le⟩
  have d := F.cell (F.c0 c) (F.cR c)
  --> d : Cell (idx r) r
  by_contra e; obtain e | e := lt_or_gt_of_ne e
  --> e✝ : ¬idx r = i;  e : idx r < i  ⊢ False
  · linarith [F.rle (Nat.add_one_le_of_lt e) h.le, d.2.2, m.1]
  --> e✝ : ¬idx r = i;  e : i < idx r  ⊢ False
  · linarith [F.rle (Nat.add_one_le_of_lt e) d.1.le, d.2.1, m.2]
lemma th0 {i s} (h : i < nn) (l : rr (i+1)^2 ≤ s) : th i s = 0 := Real.smoothTransition.zero_of_nonpos (div_nonpos_of_nonpos_of_nonneg (by linarith) (F.ds0 h).le)
lemma ip_eq {i s} (h : i < nn) (m : s ∈ Icc (rr i^2) (rr (i+1)^2)) : ∃ θ ∈ Icc (0:ℝ) 1, ∀ v : ℕ → ℝ, v nn = 0 → ip v s = v i + θ*(v (i+1) - v i) := by
  refine ⟨1-th i s, ⟨sub_nonneg.2 (Real.smoothTransition.le_one _), sub_le_self _ (Real.smoothTransition.nonneg _)⟩, fun v z => ?_⟩
  --> v : ℕ → ℝ;  z : v nn = 0  ⊢ ip v s = v i + (1 - th i s) * (v (i + 1) - v i)
  have k (j) (a : i+1 ≤ j) (b : j ≤ nn) : ∑ i ∈ Finset.range j, (v i - v (i+1)) * th i s = v i + (1-th i s)*(v (i+1) - v i) - v j := by
    induction j, a using Nat.le_induction with
    --> b : i + 1 ≤ nn
    --> ⊢ ∑ i ∈ Finset.range (i + 1), (v i - v (i + 1)) * th i s = v i + (1 - th i s) * (v (i + 1) - v i) - v (i + 1)
    | base => rw [Finset.sum_range_succ, Finset.sum_eq_zero fun j hj => by have hj := Finset.mem_range.1 hj; rw [F.th0 (by omega) ((F.sle hj h.le).trans m.1), mul_zero]]; /-> ⊢ 0 + (v i - v (i + 1)) * th i s = v i + (1 - th i s) * (v (i + 1) - v i) - v (i + 1) -/ ring
    | succ j a ih =>
      --> ih : j ≤ nn → ∑ i ∈ Finset.range j, (v i - v (i + 1)) * th i s = v i + (1 - th i s) * (v (i + 1) - v i) - v j
      --> b : j + 1 ≤ nn
      --> ⊢ ∑ i ∈ Finset.range (j + 1), (v i - v (i + 1)) * th i s = v i + (1 - th i s) * (v (i + 1) - v i) - v (j + 1)
      rw [Finset.sum_range_succ, ih (by omega), show th j s = 1 from Real.smoothTransition.one_of_one_le ((one_le_div (F.ds0 b)).2 (by unfold ds; linarith [F.sle a (by omega), m.2]))]; /-> ⊢ … - v j + (v j - v (j + 1)) * 1 = v i + (1 - th i s) * (v (i + 1) - v i) - v (j + 1) -/ ring
  rw [ip, k nn h le_rfl, z, sub_zero]
lemma ip_enc {v : ℕ → ℝ} (z : v nn = 0) : Enc (ip v) v v := by
  refine ⟨ip_d v, fun s l => Finset.sum_eq_zero fun j hj => ?_, fun i h s m => ?_⟩
  --> s : ℝ;  l : RR ^ 2 ≤ s;  j : ℕ;  hj : j ∈ Finset.range nn  ⊢ (v j - v (j + 1)) * th j s = 0
  · have hj := Finset.mem_range.1 hj; /-> hj : j < nn -/ rw [F.th0 hj ((F.sle hj le_rfl).trans l), mul_zero]
  --> i : ℕ;  h : i < nn;  s : ℝ;  m : s ∈ Icc (rr i ^ 2) (rr (i + 1) ^ 2)
  --> ⊢ min (v i) (v (i + 1)) ≤ ip v s ∧ ip v s ≤ max (v i) (v (i + 1))
  obtain ⟨θ, ⟨a, b⟩, e⟩ := F.ip_eq h m
  --> θ : ℝ;  e : ∀ (v : ℕ → ℝ), v nn = 0 → ip v s = v i + θ * (v (i + 1) - v i);  a : 0 ≤ θ;  b : θ ≤ 1
  rw [e v z]; /-> ⊢ min (v i) (v (i + 1)) ≤ v i + θ * (v (i + 1) - v i) ∧ v i + θ * (v (i + 1) - v i) ≤ max (v i) (v (i + 1)) -/ obtain k | k := le_total (v i) (v (i+1)) <;> simp only [min_eq_left, min_eq_right, max_eq_left, max_eq_right, k] <;> constructor <;> nlinarith
lemma it_enc {f l h} {L H : ℕ → ℝ} (e : Enc f l h) (a : L nn = 0) (b : H nn = 0) (c : ∀ i < nn, L i ≤ L (i+1) + min (l i) (l (i+1))*ds i ∧ H (i+1) + max (h i) (h (i+1))*ds i ≤ H i) : Enc (It f) L H := by
  have z (s) (k : RR^2 ≤ s) : It f s = 0 := by
    rw [It, intervalIntegral.integral_congr (g := fun _ => 0) fun t m => e.z t (uIcc_of_le k ▸ m).1]; /-> ⊢ -∫ (x : ℝ) in RR ^ 2..s, 0 = 0 -/ simp
  have M (i) (k : i < nn) (s) (m : s ∈ Icc (rr i^2) (rr (i+1)^2)) := And.intro
    (mvt (fun s => (e.der s).fun_neg) m.2 fun t n => (e.b i k t ⟨m.1.trans n.1.le, n.2.le⟩).1.trans (neg_neg _).ge)
    (mvt e.der m.2 fun t n => neg_le_neg (e.b i k t ⟨m.1.trans n.1.le, n.2.le⟩).2)
  --> M : ∀ i < nn, ∀ s ∈ Icc (rr i ^ 2) (rr (i + 1) ^ 2), min (l i) (l (i + 1)) * (rr (i + 1) ^ 2 - s) ≤ -It f (rr (i + 1) ^ 2) - -It f s ∧ -max (h i) (h (i + 1)) * (rr (i + 1) ^ 2 - s) ≤ It f (rr (i + 1) ^ 2) - It f s
  have N (i) (k : i ≤ nn) : L i ≤ It f (rr i^2) ∧ It f (rr i^2) ≤ H i := by
    induction k using Nat.decreasingInduction with
    --> ⊢ L nn ≤ It f (rr nn ^ 2) ∧ It f (rr nn ^ 2) ≤ H nn
    | self => rw [a, b, z (rr nn^2) le_rfl]; /-> ⊢ 0 ≤ 0 ∧ 0 ≤ 0 -/ simp
    --> k : i < nn;  ih : L (i + 1) ≤ It f (rr (i + 1) ^ 2) ∧ It f (rr (i + 1) ^ 2) ≤ H (i + 1)
    | of_succ i k ih => have := M i k _ ⟨le_rfl, F.sle (Nat.le_succ i) k⟩; have := c i k; unfold ds at this; /-> this✝ : min (l i) (l (i + 1)) * (rr (i + 1) ^ 2 - rr i ^ 2) ≤ -It f (rr (i + 1) ^ 2) - -It f (rr i ^ 2) ∧ -max (h i) (h (i + 1)) * (rr (i + 1) ^ 2 - rr i ^ 2) ≤ It f (rr (i + 1) ^ 2) - It f (rr i ^ 2);  this : L i ≤ L (i + 1) + min (l i) (l (i + 1)) * (rr (i + 1) ^ 2 - rr i ^ 2) ∧ H (i + 1) + max (h i) (h (i + 1)) * (rr (i + 1) ^ 2 - rr i ^ 2) ≤ H i -/ constructor <;> linarith
  refine ⟨contDiff_infty_iff_deriv.2 ⟨fun s => (e.der s).differentiableAt, by rw [funext fun s => (e.der s).deriv]; exact e.d.neg⟩, z, fun i k s m => ?_⟩
  --> i : ℕ;  k : i < nn;  s : ℝ;  m : s ∈ Icc (rr i ^ 2) (rr (i + 1) ^ 2)
  --> ⊢ min (L i) (L (i + 1)) ≤ It f s ∧ It f s ≤ max (H i) (H (i + 1))
  have := M i k s m; have := N (i+1) k; have := c i k
  --> this✝¹ : min (l i) (l (i + 1)) * (rr (i + 1) ^ 2 - s) ≤ -It f (rr (i + 1) ^ 2) - -It f s ∧ -max (h i) (h (i + 1)) * (rr (i + 1) ^ 2 - s) ≤ It f (rr (i + 1) ^ 2) - It f s
  --> this✝ : L (i + 1) ≤ It f (rr (i + 1) ^ 2) ∧ It f (rr (i + 1) ^ 2) ≤ H (i + 1)
  --> this : L i ≤ L (i + 1) + min (l i) (l (i + 1)) * ds i ∧ H (i + 1) + max (h i) (h (i + 1)) * ds i ≤ H i
  have p := sub_nonneg.2 m.2; have q : rr (i+1)^2 - s ≤ ds i := sub_le_sub_left m.1 _
  --> p : 0 ≤ rr (i + 1) ^ 2 - s
  rw [min_le_iff, le_max_iff]
  --> ⊢ (L i ≤ It f s ∨ L (i + 1) ≤ It f s) ∧ (It f s ≤ H i ∨ It f s ≤ H (i + 1))
  exact ⟨(min_le_iff.1 (minl p q (min (l i) (l (i+1))))).symm.imp (fun _ => by linarith) (fun _ => by linarith), (le_max_iff.1 (maxl p q (max (h i) (h (i+1))))).symm.imp (fun _ => by linarith) (fun _ => by linarith)⟩
lemma eG2 : Enc G2 g2 g2 := F.ip_enc F.2.1.1
lemma eX1 : Enc X1 x1 x1 := F.ip_enc F.2.1.2.1
lemma eG1 : Enc G1 g1l g1h := F.it_enc F.eG2 F.2.1.2.2.1 F.2.1.2.2.2.1 F.2.2.2.1
lemma eG0 : Enc G0 gl gh := F.it_enc F.eG1 F.2.1.2.2.2.2.1 F.2.1.2.2.2.2.2.1 F.2.2.2.2.1
lemma eX0 : Enc X0 xl xh := F.it_enc F.eX1 F.2.1.2.2.2.2.2.2.1 F.2.1.2.2.2.2.2.2.2 F.2.2.2.2.2.1
lemma pos {i} (h : i < nn) : 0 ≤ min (g2 i) (g2 (i+1)) ∧ 0 ≤ min (g1l i) (g1l (i+1)) ∧ 0 ≤ mg i ∧ 0 ≤ mx i := by
  have a := F.2.2.1 i (by omega); have b := F.2.2.1 (i+1) (by omega)
  --> a : 0 ≤ g2 i ∧ 0 ≤ g1l i ∧ 0 ≤ gl i ∧ 0 ≤ xl i
  --> b : 0 ≤ g2 (i + 1) ∧ 0 ≤ g1l (i + 1) ∧ 0 ≤ gl (i + 1) ∧ 0 ≤ xl (i + 1)
  simp only [mg, mx, le_min_iff]; /-> ⊢ (0 ≤ g2 i ∧ 0 ≤ g2 (i + 1)) ∧ (0 ≤ g1l i ∧ 0 ≤ g1l (i + 1)) ∧ (0 ≤ gl i ∧ 0 ≤ gl (i + 1)) ∧ 0 ≤ xl i ∧ 0 ≤ xl (i + 1) -/ tauto
lemma bG {i r} (c : Cell i r) : mg i ≤ G0 (r^2) ∧ G0 (r^2) ≤ Mg i := F.eG0.b i c.1 _ (F.cs c)
lemma bX {i r} (c : Cell i r) : mx i ≤ X0 (r^2) ∧ X0 (r^2) ≤ Mx i := F.eX0.b i c.1 _ (F.cs c)
lemma out {r f l h} (k : RR ≤ r) (e : Enc f l h) : f (r^2) = 0 := e.z _ (pow_le_pow_left₀ F.R0 k 2)
lemma GX0 {r : ℝ} (h : 0 ≤ r) : 0 ≤ G0 (r^2) ∧ 0 ≤ X0 (r^2) := by
  obtain k | k := le_total r RR
  --> k : r ≤ RR
  · have c := F.cell h k; /-> c : Cell (idx r) r -/ exact ⟨(F.pos c.1).2.2.1.trans (F.bG c).1, (F.pos c.1).2.2.2.trans (F.bX c).1⟩
  --> k : RR ≤ r
  · simp [F.out k F.eG0, F.out k F.eX0]
lemma bD {i r} (c : Cell i r) : Dl i ≤ G0 (r^2) - 2*r^2*G1 (r^2) := by
  have a := F.eG1.b i c.1 _ (F.cs c)
  --> a : min (g1l i) (g1l (i + 1)) ≤ G1 (r ^ 2) ∧ G1 (r ^ 2) ≤ max (g1h i) (g1h (i + 1))
  have := mul_le_mul (F.cs c).2 a.2 ((F.pos c.1).2.1.trans a.1) (sq_nonneg _)
  --> this : r ^ 2 * G1 (r ^ 2) ≤ rr (i + 1) ^ 2 * max (g1h i) (g1h (i + 1))
  unfold Dl; /-> ⊢ mg i - 2 * rr (i + 1) ^ 2 * max (g1h i) (g1h (i + 1)) ≤ G0 (r ^ 2) - 2 * r ^ 2 * G1 (r ^ 2) -/ linarith [F.bG c]
lemma lo_le {i r} (c : Cell i r) {t u : ℝ} (h : t ≤ u) : lo i t ≤ u*r^2 := (minl (F.cs c).1 (F.cs c).2 t).trans (by gcongr)
lemma bC {i r} (c : Cell i r) : (2*r^2*G2 (r^2) - 5*G1 (r^2) - X1 (r^2))*r^2/2 ∈ Icc (cb i 0) (cb i 1) := by
  have a := F.eG1.b i c.1 _ (F.cs c); have b := F.eG2.b i c.1 _ (F.cs c); have d := F.eX1.b i c.1 _ (F.cs c)
  --> a : min (g1l i) (g1l (i + 1)) ≤ G1 (r ^ 2) ∧ G1 (r ^ 2) ≤ max (g1h i) (g1h (i + 1))
  --> b : min (g2 i) (g2 (i + 1)) ≤ G2 (r ^ 2) ∧ G2 (r ^ 2) ≤ max (g2 i) (g2 (i + 1))
  --> d : min (x1 i) (x1 (i + 1)) ≤ X1 (r ^ 2) ∧ X1 (r ^ 2) ≤ max (x1 i) (x1 (i + 1))
  have := mul_le_mul (F.cs c).2 b.2 ((F.pos c.1).1.trans b.1) (sq_nonneg _)
  --> this : r ^ 2 * G2 (r ^ 2) ≤ rr (i + 1) ^ 2 * max (g2 i) (g2 (i + 1))
  have := mul_le_mul (F.cs c).1 b.1 (F.pos c.1).1 (sq_nonneg _)
  --> this : rr i ^ 2 * min (g2 i) (g2 (i + 1)) ≤ r ^ 2 * G2 (r ^ 2)
  simp only [cb, if_true, one_ne_zero, if_false]
  --> ⊢ … ∈ Icc (lo i (2 * rr i ^ 2 * min (g2 i) (g2 (i + 1)) - 5 * max (g1h i) (g1h (i + 1)) - max (x1 i) (x1 (i + 1))) / 2) (-lo i (5 * min (g1l i) (g1l (i + 1)) + min (x1 i) (x1 (i + 1)) - 2 * rr (i + 1) ^ 2 * max (g2 i) (g2 (i + 1))) / 2)
  constructor <;> refine div_le_div_of_nonneg_right ?_ two_pos.le
  --> ⊢ … ≤ (2 * r ^ 2 * G2 (r ^ 2) - 5 * G1 (r ^ 2) - X1 (r ^ 2)) * r ^ 2
  · exact F.lo_le c (by linarith)
  --> ⊢ (2 * r ^ 2 * G2 (r ^ 2) - 5 * G1 (r ^ 2) - X1 (r ^ 2)) * r ^ 2 ≤ -lo i (5 * min (g1l i) (g1l (i + 1)) + min (x1 i) (x1 (i + 1)) - 2 * rr (i + 1) ^ 2 * max (g2 i) (g2 (i + 1)))
  · rw [le_neg, ← neg_mul]; /-> ⊢ … ≤ -(2 * r ^ 2 * G2 (r ^ 2) - 5 * G1 (r ^ 2) - X1 (r ^ 2)) * r ^ 2 -/ exact F.lo_le c (by linarith)
lemma lin_e {i j} (h : i < nn) (k : j < 2) (v) : lin v i (rr (i+j)) = v (i+j) := by
  have := (sub_pos.2 (F.rlt h)).ne'
  --> this : rr (i + 1) - rr i ≠ 0
  interval_cases j <;> simp [lin, sp, sl, this]
lemma pch {i r c} (h : Cell i r) (k : c ∈ Icc (cb i 0) (cb i 1)) (X u : ℝ) : 0 ≤ PP i*X^2 + 2*(c - lin ap i r)*X*u + (qq i+2*mg i+mx i - lin ap i r - r*sp ap i)*u^2 := by
  let f (r c : ℝ) := PP i*X^2 + 2*(c - lin ap i r)*X*u + (qq i+2*mg i+mx i - lin ap i r - r*sp ap i)*u^2
  refine aff (f · c) (fun j => rr (i+j)) h.2.1 h.2.2 (fun x => by simp only [f, lin]; ring) fun j hj => ?_
  --> j : ℕ;  hj : j < 2  ⊢ 0 ≤ f (rr (i + j)) c
  refine aff (f _) (cb i) k.1 k.2 (fun x => by simp only [f]; ring) fun l hl => ?_
  --> l : ℕ;  hl : l < 2  ⊢ 0 ≤ f (rr (i + j)) (cb i l)
  have := F.2.2.2.2.2.2.2.2.1 i h.1 j hj l hl fun k => if k = 0 then X else u
  --> this : 0 ≤ ∑ i_1 ∈ Finset.range 2, ∑ j_1 ∈ Finset.range 2, (if i_1 = 0 then X else u) * (fun k l_1 => Mp i (i + j) (cb i l) k l_1) i_1 j_1 * if j_1 = 0 then X else u
  r3 at this; simp [Mp] at this; simp only [f, F.lin_e h.1 hj, sp]; /-> this : 0 ≤ X * PP i * X + X * (cb i l - ap (i + j)) * u + (u * (cb i l - ap (i + j)) * X + u * (qq i + 2 * mg i + mx i - ap (i + j) - rr (i + j) * sl i (ap i) (ap (i + 1))) * u)  ⊢ 0 ≤ PP i * X ^ 2 + 2 * (cb i l - ap (i + j)) * X * u + (qq i + 2 * mg i + mx i - ap (i + j) - rr (i + j) * sl i (ap i) (ap (i + 1))) * u ^ 2 -/ linarith
lemma sch {i r c θ} (h : Cell i r) (k : c ∈ Icc (cb i 0) (cb i 1)) (t : θ ∈ Icc (0:ℝ) 1) (X u I) : 0 ≤ SQ i X u I r c r (r^2) θ := by
  refine aff (SQ i X u I · c r (r^2) θ) (fun j => rr (i+j)) h.2.1 h.2.2 (fun x => by simp only [SQ, lin]; r3; ring) fun j hj => ?_
  --> j : ℕ;  hj : j < 2  ⊢ 0 ≤ SQ i X u I (rr (i + j)) c r (r ^ 2) θ
  refine aff (SQ i X u I _ · r (r^2) θ) (cb i) k.1 k.2 (fun x => by simp only [SQ]; r3; ring) fun l hl => ?_
  --> l : ℕ;  hl : l < 2  ⊢ 0 ≤ SQ i X u I (rr (i + j)) (cb i l) r (r ^ 2) θ
  refine aff (SQ i X u I _ _ · (r^2) θ) (fun j => rr (i+j)) h.2.1 h.2.2 (fun x => by simp only [SQ]; r3; ring) fun a ha => ?_
  --> a : ℕ;  ha : a < 2  ⊢ 0 ≤ SQ i X u I (rr (i + j)) (cb i l) (rr (i + a)) (r ^ 2) θ
  refine aff (SQ i X u I _ _ _ · θ) (fun j => rr (i+j)^2) (F.cs h).1 (F.cs h).2 (fun x => by simp only [SQ]; r3; ring) fun b hb => ?_
  --> b : ℕ;  hb : b < 2  ⊢ 0 ≤ SQ i X u I (rr (i + j)) (cb i l) (rr (i + a)) (rr (i + b) ^ 2) θ
  refine aff (SQ i X u I _ _ _ _) (fun j => j) (by simpa using t.1) (by simpa using t.2) (fun x => by simp only [SQ]; r3; ring) fun d hd => ?_
  --> d : ℕ;  hd : d < 2  ⊢ 0 ≤ SQ i X u I (rr (i + j)) (cb i l) (rr (i + a)) (rr (i + b) ^ 2) ↑d
  have := F.2.2.2.2.2.2.2.2.2.1 i h.1 j hj l hl a ha b hb d hd fun k => if k = 0 then X else if k = 1 then u else I (k-2)
  --> this : 0 ≤ ∑ i_1 ∈ Finset.range 5, ∑ j_1 ∈ Finset.range 5, (if i_1 = 0 then X else if i_1 = 1 then u else I (i_1 - 2)) * (fun k l_1 => Ms i (i + j) (cb i l) (rr (i + a)) (rr (i + b) ^ 2) (i + d) k l_1) i_1 j_1 * if j_1 = 0 then X else if j_1 = 1 then u else I (j_1 - 2)
  have e (k) : ww k i + d*(ww k (i+1) - ww k i) = ww k (i+d) := by interval_cases d <;> simp
  refine this.trans_eq ?_
  --> ⊢ (∑ i_1 ∈ Finset.range 5, ∑ j_1 ∈ Finset.range 5, (if i_1 = 0 then X else if i_1 = 1 then u else I (i_1 - 2)) * (fun k l_1 => Ms i (i + j) (cb i l) (rr (i + a)) (rr (i + b) ^ 2) (i + d) k l_1) i_1 j_1 * if j_1 = 0 then X else if j_1 = 1 then u else I (j_1 - 2)) = …
  simp only [SQ, F.lin_e h.1 hj, e, sp]; r3; simp [Ms]; r3; ring
lemma eW {k} (h : k < 3) : Enc (ip (ww k)) (ww k) (ww k) := F.ip_enc (F.2.2.2.2.2.2.2.1.2.2.1 k h).2
lemma csup {f l h} (e : Enc f l h) : HasCompactSupport fun z : Space => f (‖z‖^2) := .intro (isCompact_closedBall 0 RR) fun z m => F.out (le_of_lt (by simpa using m)) e
lemma split {f : Space → ℝ} (I : Integrable f) : ∫ r in 0..RR, r^2*Av (fun w => f (r • w.1)) = ∑ i ∈ Finset.range nn, ∫ r in rr i..rr (i+1), r^2*Av (fun w => f (r • w.1)) := by
  rw [intervalIntegral.sum_integral_adjacent_intervals fun i h => (intervalIntegrable_iff_integrableOn_Icc_of_le (F.rlt h).le).2 (polar_ii I (F.r0 h.le)), F.1.1]; /-> ⊢ (∫ (r : ℝ) in 0..RR, r ^ 2 * Av fun w => f (r • ↑w)) = ∫ (x : ℝ) in 0..rr nn, x ^ 2 * Av fun w => f (x • ↑w) -/ rfl
lemma wnorm {k} (h : k < 3) : (∫ z : Space, ip (ww k) (‖z‖^2)^2)/SA ≤ nw k := by
  have I : Integrable fun z : Space => ip (ww k) (‖z‖^2)^2 := Sm.i2 ⟨(ip_d _).comp (contDiff_norm_sq ℝ), F.csup (F.eW h)⟩
  rw [polar_eq I F.R0 fun x l => by simp [F.out l.le (F.eW h)], F.split I, mul_div_cancel_left₀ _ SA_pos.ne']
  --> ⊢ (∑ i ∈ Finset.range nn, ∫ (r : ℝ) in rr i..rr (i + 1), r ^ 2 * Av fun w => ip (ww k) (‖r • ↑w‖ ^ 2) ^ 2) ≤ nw k
  refine Finset.sum_le_sum fun i hi => ?_
  --> i : ℕ;  hi : i ∈ Finset.range nn
  --> ⊢ (∫ (r : ℝ) in rr i..rr (i + 1), …) ≤ rr (i + 1) ^ 2 * max (ww k i ^ 2) (ww k (i + 1) ^ 2) * (rr (i + 1) - rr i)
  have hi := Finset.mem_range.1 hi
  --> hi : i < nn
  rw [← abs_of_pos (sub_pos.2 (F.rlt hi))]
  --> ⊢ … ≤ … * |rr (i + 1) - rr i|
  refine (Real.le_norm_self _).trans (intervalIntegral.norm_integral_le_of_norm_le_const fun r m => ?_)
  --> r : ℝ;  m : r ∈ uIoc (rr i) (rr (i + 1))
  --> ⊢ ‖r ^ 2 * Av fun w => ip (ww k) (‖r • ↑w‖ ^ 2) ^ 2‖ ≤ rr (i + 1) ^ 2 * max (ww k i ^ 2) (ww k (i + 1) ^ 2)
  rw [uIoc_of_le (F.rlt hi).le] at m
  --> m : r ∈ Ioc (rr i) (rr (i + 1))
  have c : Cell i r := ⟨hi, m.1.le, m.2⟩
  simp only [nrw (F.c0 c), Av_const]; rw [Real.norm_of_nonneg (by positivity)]
  --> ⊢ r ^ 2 * ip (ww k) (r ^ 2) ^ 2 ≤ rr (i + 1) ^ 2 * max (ww k i ^ 2) (ww k (i + 1) ^ 2)
  refine mul_le_mul (F.cs c).2 ?_ (sq_nonneg _) (sq_nonneg _)
  --> ⊢ ip (ww k) (r ^ 2) ^ 2 ≤ max (ww k i ^ 2) (ww k (i + 1) ^ 2)
  have := (F.eW h).b i hi _ (F.cs c)
  --> this : min (ww k i) (ww k (i + 1)) ≤ ip (ww k) (r ^ 2) ∧ ip (ww k) (r ^ 2) ≤ max (ww k i) (ww k (i + 1))
  simp only [le_max_iff, sq_le_sq]; clear * - this; /-> ⊢ |ip (ww k) (r ^ 2)| ≤ |ww k i| ∨ |ip (ww k) (r ^ 2)| ≤ |ww k (i + 1)| -/ grind
lemma radial {u p} (h : Reg u p) {f : Space → ℝ} (If : Integrable f) (o : ∀ x, RR < ‖x‖ → 0 ≤ f x) (cf : ∀ r : ℝ, 0 ≤ r → Continuous fun w : Sph => f (r • w.1))
    (H : ∀ i < nn, ∀ r ∈ Ioo (rr i) (rr (i+1)), ∃ c ∈ Icc (cb i 0) (cb i 1), ∀ w : Sph,
      PP i*(r*⟪p (r • w.1), w.1⟫)^2 + 2*c*(r*⟪p (r • w.1), w.1⟫)*u (r • w.1) + qq i*u (r • w.1)^2 + (mg i + mx i/2)*(r^2*(‖p (r • w.1)‖^2 - ⟪p (r • w.1), w.1⟫^2)) ≤ r^2*f (r • w.1)) :
    0 ≤ SA*(∫ z, f z) + ∑ k ∈ Finset.range 3, (∫ z, ip (ww k) (‖z‖^2) * u z)^2 := by
  have cu := h.cu; have cp := h.cp
  --> cu : Continuous u;  cp : Continuous p
  let m (r : ℝ) := Av fun w => u (r • w.1)
  let m' (r : ℝ) := Av fun w => ⟪p (r • w.1), w.1⟫
  let m2 (r : ℝ) := Av fun w => u (r • w.1)^2
  have dm (r) : HasDerivAt m (m' r) r := Av_der h.ray r
  have cm : Continuous m := Av_cont
  let I (r : ℝ) (k) := ∫ t in 0..r, t^2*(ip (ww k) (t^2)*m t)
  have dI (k r) : HasDerivAt (I · k) (r^2*(ip (ww k) (r^2)*m r)) r := (Continuous.integral_hasStrictDerivAt (f := fun t => t^2*(ip (ww k) (t^2)*m t)) (by fun_prop) 0 r).hasDerivAt
  have eI (k) (hk : k < 3) : ∫ z, ip (ww k) (‖z‖^2) * u z = SA * I RR k := by
    rw [polar_eq (f := fun z => ip (ww k) (‖z‖^2) * u z) (Continuous.integrable_of_hasCompactSupport (by fun_prop) h.s.mul_left) F.R0 fun x l => by simp [F.out l.le (F.eW hk)]]
    --> ⊢ (SA * ∫ (r : ℝ) in 0..RR, r ^ 2 * Av fun w => ip (ww k) (‖r • ↑w‖ ^ 2) * u (r • ↑w)) = SA * I RR k
    simp [norm_smul, Av_mul, I, m]
  let Φ (v : (ℕ → ℝ) → ℝ) (r : ℝ) := r*(v ap*(m2 r - m r*m r) + v aa*(m r*m r)) + ∑ k ∈ Finset.range 3, (2*r*v (bb k)*m r*I r k + ∑ l ∈ Finset.range 3, v (Numerics.em k l)*I r k*I r l)
  have K (i) (hi : i < nn) : Φ (· (i+1)) (rr (i+1)) - Φ (· i) (rr i) ≤ ∫ r in rr i..rr (i+1), r^2*Av (fun w => f (r • w.1)) := by
    have d (r) : HasDerivAt (fun r => Φ (lin · i r) r) _ r := ((hasDerivAt_id' r).fun_mul (((lin_d ap i r).fun_mul ((h.d2 r).fun_sub ((dm r).fun_mul (dm r)))).fun_add ((lin_d aa i r).fun_mul ((dm r).fun_mul (dm r))))).fun_add
      (HasDerivAt.fun_sum (u := Finset.range 3) fun k _ => (((((hasDerivAt_id' r).const_mul 2).fun_mul (lin_d (bb k) i r)).fun_mul (dm r)).fun_mul (dI k r)).fun_add (HasDerivAt.fun_sum (u := Finset.range 3) fun l _ => ((lin_d (Numerics.em k l) i r).fun_mul (dI k r)).fun_mul (dI l r)))
    refine le_trans ?_ (intervalIntegral.sub_le_integral_of_hasDeriv_right_of_le (F.rlt hi).le (fun r _ => (d r).continuousAt.continuousWithinAt) (fun r _ => (d r).hasDerivWithinAt) (polar_ii If (F.r0 hi.le)) fun r hr => ?_)
    --> ⊢ … ≤ Φ (fun x => lin x i (rr (i + 1))) (rr (i + 1)) - Φ (fun x => lin x i (rr i)) (rr i)
    · simp only [F.lin_e hi one_lt_two, show ∀ v, lin v i (rr i) = v i from F.lin_e hi two_pos, le_refl]
    --> r : ℝ;  hr : r ∈ Ioo (rr i) (rr (i + 1))  ⊢ (long)
    clear d
    have C : Cell i r := ⟨hi, hr.1.le, hr.2.le⟩
    obtain ⟨c, hc, H⟩ := H i hi r hr
    --> c : ℝ;  hc : c ∈ Icc (cb i 0) (cb i 1)
    --> H : ∀ (w : ↑Sph), PP i * (r * ⟪p (r • ↑w), ↑w⟫) ^ 2 + 2 * c * (r * ⟪p (r • ↑w), ↑w⟫) * u (r • ↑w) + qq i * u (r • ↑w) ^ 2 + (mg i + mx i / 2) * (r ^ 2 * (‖p (r • ↑w)‖ ^ 2 - ⟪p (r • ↑w), ↑w⟫ ^ 2)) ≤ r ^ 2 * f (r • ↑w)
    --> ⊢ (long)
    obtain ⟨θ, t, e⟩ := F.ip_eq hi (F.cs C)
    --> θ : ℝ;  t : θ ∈ Icc 0 1;  e : ∀ (v : ℕ → ℝ), v nn = 0 → ip v (r ^ 2) = v i + θ * (v (i + 1) - v i)
    --> ⊢ (long)
    have e (k) (hk : k < 3) := e (ww k) (F.2.2.2.2.2.2.2.1.2.2.1 k hk).2
    --> e : ∀ k < 3, ip (ww k) (r ^ 2) = ww k i + θ * (ww k (i + 1) - ww k i)  ⊢ (long)
    have S := F.sch C hc t (r*m' r) (m r) (I r)
    --> S : 0 ≤ SQ i (r * m' r) (m r) (I r) r c r (r ^ 2) θ  ⊢ (long)
    have Q : 0 ≤ mg i + mx i/2 := by linarith [F.pos hi]
    have Pn := mul_le_mul_of_nonneg_left (poin cu cp h.d r) Q
    --> Pn : (mg i + mx i / 2) * (2 * ((Av fun w => u (r • ↑w) ^ 2) - (Av fun w => u (r • ↑w)) ^ 2)) ≤ (mg i + mx i / 2) * (r ^ 2 * Av fun w => ‖p (r • ↑w)‖ ^ 2 - ⟪p (r • ↑w), ↑w⟫ ^ 2)
    --> ⊢ (long)
    obtain ⟨B, hB⟩ : ∃ B, B = qq i+2*mg i+mx i - lin ap i r - r*sp ap i := ⟨_, rfl⟩
    have A := Av_mono (f := fun w => (qq i-B)*u (r • w.1)^2 + (2*lin ap i r*r)*(u (r • w.1)*⟪p (r • w.1), w.1⟫) + (2*PP i*r^2*m' r+2*(c-lin ap i r)*r*m r)*⟪p (r • w.1), w.1⟫ + (2*(c-lin ap i r)*r*m' r+2*B*m r)*u (r • w.1)
      - (PP i*(r*m' r)^2+2*(c-lin ap i r)*r*m' r*m r+B*m r^2) + (mg i + mx i/2)*(r^2*(‖p (r • w.1)‖^2 - ⟪p (r • w.1), w.1⟫^2))) (g := fun w => r^2*f (r • w.1))
      (fun w => by rw [hB]; linarith only [H w, F.pch C hc (r*⟪p (r • w.1), w.1⟫ - r*m' r) (u (r • w.1) - m r)]) (by fun_prop) (continuous_const.mul (cf r (F.c0 C)))
    avs at A Pn
    --> Pn : … ≤ (mg i + mx i / 2) * (r ^ 2 * ((Av fun w => ‖p (r • ↑w)‖ ^ 2) - Av fun w => ⟪p (r • ↑w), ↑w⟫ ^ 2))
    --> ⊢ (long)
    unfold SQ at S; r3 at S ⊢
    simp only [e 0 (by simp), e 1 (by simp), e 2 (by simp), m, m', hB] at A S ⊢
    linarith only [A, S, Pn]
  have T := Finset.sum_le_sum fun i hi => K i (Finset.mem_range.1 hi)
  --> T : ∑ i ∈ Finset.range nn, (Φ (fun x => x (i + 1)) (rr (i + 1)) - Φ (fun x => x i) (rr i)) ≤ ∑ i ∈ Finset.range nn, ∫ (r : ℝ) in rr i..rr (i + 1), r ^ 2 * Av fun w => f (r • ↑w)
  rw [Finset.sum_range_sub (fun i => Φ (· i) (rr i)), ← F.split If] at T
  --> T : Φ (fun x => x nn) (rr nn) - Φ (fun x => x 0) (rr 0) ≤ ∫ (r : ℝ) in 0..RR, r ^ 2 * Av fun w => f (r • ↑w)
  obtain ⟨a, b, c, d⟩ := F.2.2.2.2.2.2.2.1
  --> a : ap nn = 0;  b : aa nn = 0;  c : ∀ k < 3, bb k nn = 0 ∧ ww k nn = 0
  --> d : ∀ k < 3, ∀ l < 3, Numerics.em k l nn = if k = l then -1 else 0
  have z : Φ (· 0) (rr 0) = 0 := by simp [Φ, F.1.1, I]
  have e : Φ (· nn) (rr nn) = -(I RR 0^2+I RR 1^2+I RR 2^2) := by simp only [Φ]; r3; simp [a, b, c, d, RR]; /-> ⊢ -(I (rr nn) 0 * I (rr nn) 0) + -(I (rr nn) 1 * I (rr nn) 1) + -(I (rr nn) 2 * I (rr nn) 2) = -I (rr nn) 2 ^ 2 + (-I (rr nn) 1 ^ 2 + -I (rr nn) 0 ^ 2) -/ ring
  rw [z, e] at T
  --> T : -(I RR 0 ^ 2 + I RR 1 ^ 2 + I RR 2 ^ 2) - 0 ≤ ∫ (r : ℝ) in 0..RR, r ^ 2 * Av fun w => f (r • ↑w)
  have := SA_pos
  --> this : 0 < SA
  grw [← polar_ge If F.R0 o, ← T]; r3; rw [eI 0 (by simp), eI 1 (by simp), eI 2 (by simp)]; /-> ⊢ 0 ≤ SA * (SA * (-(I RR 0 ^ 2 + I RR 1 ^ 2 + I RR 2 ^ 2) - 0)) + (0 + (SA * I RR 0) ^ 2 + (SA * I RR 1) ^ 2 + (SA * I RR 2) ^ 2) -/ linarith
end Facts
end PartE
section PartF
open Numerics
attribute [local irreducible] Numerics.nn Numerics.mm
def st (g : ℕ → ℝ) (r : ℝ) : ℝ := if r < RR then g (idx r) else 0
@[fun_prop] lemma st_m (g) : Measurable (st g) := Measurable.ite measurableSet_Iio (measurable_from_nat.comp (Monotone.measurable (f := idx) fun a b h => Nat.findGreatest_mono_left (fun i k => le_trans k h) _)) measurable_const
lemma st_b (g) : ∃ C, ∀ r, |st g r| ≤ C := ⟨∑ i ∈ Finset.range nn, |g i|, fun r => by
  --> ⊢ |st g r| ≤ ∑ i ∈ Finset.range nn, |g i|
  unfold st; split_ifs
  --> h✝ : r < RR  ⊢ |g (idx r)| ≤ ∑ i ∈ Finset.range nn, |g i|
  · exact Finset.single_le_sum (f := fun i => |g i|) (fun _ _ => abs_nonneg _) (Finset.mem_range.2 (idx_lt r))
  --> h✝ : ¬r < RR  ⊢ |0| ≤ ∑ i ∈ Finset.range nn, |g i|
  · rw [abs_zero]; /-> ⊢ 0 ≤ ∑ i ∈ Finset.range nn, |g i| -/ exact Finset.sum_nonneg fun _ _ => abs_nonneg _⟩
def ft (f : ℕ → ℕ → ℝ) (r : ℝ) (k : ℕ) : ℝ := st (fun i => f (blk i) k) r
def FK (r s c : ℝ) : ℝ := ∑ k ∈ Finset.range 7, (ft f0 r k*ft f0 s k + ft f1 r k*ft f1 s k*c + ft f2 r k*ft f2 s k*(c^2-1/3))
def ch (r : ℝ) : ℝ := X0 (r^2) + 0.00001
def gg (r : ℝ) : ℝ := G0 (r^2)*r
lemma ang_ok {A B d D s S a b c x y t e : ℝ} (h : angs A B d D s S a b c = 0) (x0 : 0 ≤ x) (y0 : 0 ≤ y) (x1 : d ≤ x) (x2 : x ≤ D) (y1 : s ≤ y) (y2 : y ≤ S) (DS : D ≤ S) (t0 : 0 ≤ t) (t1 : t ≤ 1) (e0 : 0 ≤ e) (he : e^2 = (1-t)*x+t*y) :
    (a+b*(1-2*t)+c*((1-2*t)^2-1/3))*e^3 ≤ (1-t)*(A*x)+t*(B*y) := by
  have ex (n) : t ≤ tt (n+1) → ∃ k ≤ n, tt k ≤ t ∧ t ≤ tt (k+1) := by
    induction n with
    --> ⊢ t ≤ tt (0 + 1) → ∃ k ≤ 0, tt k ≤ t ∧ t ≤ tt (k + 1)
    | zero => exact fun h => ⟨0, le_rfl, by simpa [tt], h⟩
    | succ n ih =>
      --> ih : t ≤ tt (n + 1) → ∃ k ≤ n, tt k ≤ t ∧ t ≤ tt (k + 1)
      --> ⊢ t ≤ tt (n + 1 + 1) → ∃ k ≤ n + 1, tt k ≤ t ∧ t ≤ tt (k + 1)
      intro h; obtain l | l := le_total t (tt (n+1))
      --> h : t ≤ tt (n + 1 + 1);  l : t ≤ tt (n + 1)
      · obtain ⟨k, a, b⟩ := ih l; /-> h✝ : angs A B d D s S a✝ b✝ c = 0;  k : ℕ;  a : k ≤ n;  b : tt k ≤ t ∧ t ≤ tt (k + 1) -/ exact ⟨k, by omega, b⟩
      --> h : t ≤ tt (n + 1 + 1);  l : tt (n + 1) ≤ t
      · exact ⟨_, le_rfl, l, h⟩
  obtain ⟨k, hk, l, u⟩ := ex 255 (by simpa [tt])
  --> k : ℕ;  hk : k ≤ 255;  l : tt k ≤ t;  u : t ≤ tt (k + 1)
  have H : 0 ≤ ang A B d D s S a b c k := by simpa using Finset.sum_eq_zero_iff.1 h k (Finset.mem_range.2 (by omega))
  unfold ang at H; extract_lets M U V at H
  --> M U V : ℝ;  H : 0 ≤ max (min A B - M) (U + min ((V - U) * tt k) ((V - U) * tt (k + 1)))
  have t2 := sub_nonneg.2 t1
  --> t2 : 0 ≤ 1 - t
  have m : (a+b*(1-2*t)+c*((1-2*t)^2-1/3))*e ≤ M := by
    refine mul_le_mul (le_max_of_le_right ?_) (Real.le_sqrt_of_sq_le (by grw [he, x2, y2]; nlinarith only [u, DS])) e0 (le_max_left _ _)
    --> ⊢ a + b * (1 - 2 * t) + c * ((1 - 2 * t) ^ 2 - 1 / 3) ≤ a + max (b * p1 k) (b * p1 (k + 1)) + max (c * p2 k) (c * p2 (k + 1)) + |c| * (tt (k + 1) - tt k) ^ 2
    have h1 : b*(1-2*t) ≤ max (b*p1 k) (b*p1 (k+1)) := by rw [max_comm]; /-> ⊢ b * (1 - 2 * t) ≤ max (b * p1 (k + 1)) (b * p1 k) -/ apply maxl <;> unfold p1 <;> linarith only [l, u]
    have h2 : -c*(4*((t-tt k)*(tt (k+1)-t))) ≤ |c| * (tt (k+1)-tt k)^2 := mul_le_mul (neg_le_abs c) (by linarith only [sq_nonneg (2*t-tt k-tt (k+1))]) (by nlinarith only [l, u]) (abs_nonneg _)
    have h3 : c*((1-2*t)^2-1/3+4*((t-tt k)*(tt (k+1)-t))) ≤ max (c*p2 k) (c*p2 (k+1)) := by
      unfold p2 p1; rw [le_max_iff]
      --> ⊢ … ≤ c * ((1 - 2 * tt k) ^ 2 - 1 / 3) ∨ c * ((1 - 2 * t) ^ 2 - 1 / 3 + 4 * ((t - tt k) * (tt (k + 1) - t))) ≤ c * ((1 - 2 * tt (k + 1)) ^ 2 - 1 / 3)
      exact (le_max_iff.1 (maxl l u (4*c*(tt k+tt (k+1)-1)))).imp (fun h => by linarith only [h]) (fun h => by linarith only [h])
    linarith only [h1, h2, h3]
  rw [pow_succ' e, ← mul_assoc]; grw [m]; rw [he]
  --> ⊢ M * ((1 - t) * x + t * y) ≤ (1 - t) * (A * x) + t * (B * y)
  suffices 0 ≤ (1-t)*((A-M)*x)+t*((B-M)*y) by linarith only [this]
  obtain H | H := le_max_iff.1 H
  --> H : 0 ≤ min A B - M
  · have := sub_nonneg.2 (le_min_iff.1 (sub_nonneg.1 H)).1; have := sub_nonneg.2 (le_min_iff.1 (sub_nonneg.1 H)).2; /-> this✝ : 0 ≤ A - M;  this : 0 ≤ B - M -/ positivity
  --> H : 0 ≤ U + min ((V - U) * tt k) ((V - U) * tt (k + 1))
  · have a : U ≤ _ := minl x1 x2 _
    --> h : angs A B d D s S a✝ b c = 0;  m : (a✝ + b * (1 - 2 * t) + c * ((1 - 2 * t) ^ 2 - 1 / 3)) * e ≤ M
    --> a : U ≤ (A - M) * x
    have b : V ≤ _ := minl y1 y2 _
    --> h : angs A B d D s S a✝ b✝ c = 0;  m : (a✝ + b✝ * (1 - 2 * t) + c * ((1 - 2 * t) ^ 2 - 1 / 3)) * e ≤ M
    --> b : V ≤ (B - M) * y
    grw [← a, ← b]; /-> ⊢ 0 ≤ (1 - t) * U + t * V -/ linarith only [H, minl l u (V-U)]
lemma Vb_ok {A B l h x : ℝ} (b : 0 ≤ B) (l0 : 0 ≤ l) (p : l ≤ x) (q : x ≤ h) : A*x-B*x^3 ≤ Vb A B l h := by
  unfold Vb; extract_lets w
  --> w : ℝ  ⊢ A * x - B * x ^ 3 ≤ max ((A - 3 * B * w ^ 2) * l) ((A - 3 * B * w ^ 2) * h) + 2 * B * w ^ 3
  have : 0 ≤ w := le_max_of_le_left l0
  have := l0.trans p
  --> this : 0 ≤ x
  linarith [maxl p q (A-3*B*w^2), show 0 ≤ B*(x-w)^2*(x+2*w) by positivity]
namespace Facts
variable (F : Facts)
include F
lemma bB {i r} (c : Cell i r) : blk i < mm ∧ 0 ≤ rho (blk i) ∧ rho (blk i) ≤ r ∧ r ≤ rho (blk i+1) ∧ Gl (blk i) ≤ gg r ∧ gg r ≤ Gh (blk i) ∧ Xl (blk i) + 0.00001 ≤ ch r := by
  obtain ⟨a, b, d, e, f, g, h⟩ := F.2.2.2.2.2.2.1 i c.1
  --> a : blk i < mm;  b : 0 ≤ rho (blk i);  d : rho (blk i) ≤ rr i;  e : rr (i + 1) ≤ rho (blk i + 1)
  --> f : Gl (blk i) ≤ mg i * rr i;  g : Mg i * rr (i + 1) ≤ Gh (blk i);  h : Xl (blk i) ≤ mx i
  have p := (F.GX0 (F.c0 c)).1
  --> p : 0 ≤ G0 (r ^ 2)
  exact ⟨a, b, d.trans c.2.1, c.2.2.trans e, f.trans (mul_le_mul (F.bG c).1 c.2.1 (F.r0 c.1.le) p), (mul_le_mul (F.bG c).2 c.2.2 (F.c0 c) (p.trans (F.bG c).2)).trans g, by unfold ch; /-> ⊢ Xl (blk i) + 1e-5 ≤ X0 (r ^ 2) + 1e-5 -/ linarith [F.bX c]⟩
lemma slope {i j r s} (c : Cell i r) (d : Cell j s) (l : r ≤ s) : 0 ≤ sA (blk i) (blk j) ∧ sA (blk i) (blk j)*(s-r) ≤ gg s - gg r + (ch r+ch s)*(s-r) := by
  obtain ⟨a1, a2, a3, a4, a5, a6, a7⟩ := F.bB c; obtain ⟨b1, b2, b3, b4, b5, b6, b7⟩ := F.bB d
  --> a1 : blk i < mm;  a2 : 0 ≤ rho (blk i);  a3 : rho (blk i) ≤ r;  a4 : r ≤ rho (blk i + 1)
  --> a5 : Gl (blk i) ≤ gg r;  a6 : gg r ≤ Gh (blk i);  a7 : Xl (blk i) + 1e-5 ≤ ch r;  b1 : blk j < mm
  --> b2 : 0 ≤ rho (blk j);  b3 : rho (blk j) ≤ s;  b4 : s ≤ rho (blk j + 1);  b5 : Gl (blk j) ≤ gg s
  --> b6 : gg s ≤ Gh (blk j);  b7 : Xl (blk j) + 1e-5 ≤ ch s
  obtain ⟨p, q, -⟩ := (F.2.2.2.2.2.2.2.2.2.2.2.2.1 _ a1 _ b1).resolve_left (by linarith)
  --> p : rho (blk j + 1) ≤ top (blk i) ∨ rho (blk i + 1) < rho (blk j);  q : 0 ≤ sA (blk i) (blk j)
  refine ⟨q, ?_⟩
  --> ⊢ sA (blk i) (blk j) * (s - r) ≤ gg s - gg r + (ch r + ch s) * (s - r)
  rw [sA, add_mul, add_comm (gg s - gg r)]; refine add_le_add (mul_le_mul_of_nonneg_right (by linarith) (by linarith)) ?_
  --> ⊢ (if rho (blk j + 1) ≤ top (blk i) then near (blk i) else min ((Gl (blk j) - Gh (blk i)) / (rho (blk j) - rho (blk i + 1))) ((Gl (blk j) - Gh (blk i)) / (rho (blk j + 1) - rho (blk i)))) * (s - r) ≤ gg s - gg r
  split_ifs with e
  --> e : rho (blk j + 1) ≤ top (blk i)  ⊢ near (blk i) * (s - r) ≤ gg s - gg r
  · refine mvt (f := gg) (fun t => ((F.eG1.der _).comp t (hasDerivAt_pow 2 t)).fun_mul (hasDerivAt_id' t)) l fun t m => ?_
    --> t : ℝ;  m : t ∈ Ioo r s
    --> ⊢ near (blk i) ≤ -G1 (t ^ 2) * (↑2 * t ^ (2 - 1)) * t + (It G1 ∘ fun x => x ^ 2) t * 1
    have C := F.cell ((F.c0 c).trans m.1.le) (m.2.le.trans (F.cR d))
    --> C : Cell (idx t) t
    have := F.bD C
    --> this : Dl (idx t) ≤ G0 (t ^ 2) - 2 * t ^ 2 * G1 (t ^ 2)
    obtain k | k | k := F.2.2.2.2.2.2.2.2.2.2.2.1 _ a1 _ C.1
    --> k : rr (idx t + 1) < rho (blk i)
    · linarith [C.2.2, m.1]
    --> k : top (blk i) < rr (idx t)
    · linarith [C.2.1, m.2]
    --> k : near (blk i) ≤ Dl (idx t)
    · unfold G0 at this; simp; /-> this : Dl (idx t) ≤ It G1 (t ^ 2) - 2 * t ^ 2 * G1 (t ^ 2)  ⊢ G1 (t ^ 2) * (2 * t) * t + near (blk i) ≤ It G1 (t ^ 2) -/ linarith
  --> e : ¬rho (blk j + 1) ≤ top (blk i)  ⊢ … * (s - r) ≤ gg s - gg r
  have p := p.resolve_left e
  --> p : rho (blk i + 1) < rho (blk j)
  have z : 0 < s-r := by linarith
  rw [← le_div_iff₀ z, min_comm]; simp only [div_eq_mul_inv]
  --> ⊢ min ((Gl (blk j) - Gh (blk i)) * (rho (blk j + 1) - rho (blk i))⁻¹) ((Gl (blk j) - Gh (blk i)) * (rho (blk j) - rho (blk i + 1))⁻¹) ≤ (gg s - gg r) * (s - r)⁻¹
  exact (minl (x := (s-r)⁻¹) (inv_anti₀ z (by linarith)) (inv_anti₀ (by linarith) (by linarith)) _).trans (by gcongr)
lemma pair1 {r s t e : ℝ} (r0 : 0 ≤ r) (l : r ≤ s) (t0 : 0 ≤ t) (t1 : t ≤ 1) (e0 : 0 ≤ e) (he : e^2 = (1-t)*(s-r)^2+t*(r+s)^2) :
    (FK r s (1-2*t) - 1/32)*e^3 ≤ (1-t)*((gg s - gg r + (ch r+ch s)*(s-r))*(s-r)) + t*((gg r+gg s+(ch r+ch s)*(r+s))*(r+s)) := by
  have s0 := r0.trans l; have t2 := sub_nonneg.2 t1; have l' := sub_nonneg.2 l
  --> s0 : 0 ≤ s;  t2 : 0 ≤ 1 - t;  l' : 0 ≤ s - r
  have P (r) (h : 0 ≤ r) : 0 ≤ gg r ∧ 0 ≤ ch r := by obtain ⟨_, _⟩ := F.GX0 h; unfold gg ch; /-> left✝ : 0 ≤ G0 (r ^ 2);  right✝ : 0 ≤ X0 (r ^ 2)  ⊢ 0 ≤ G0 (r ^ 2) * r ∧ 0 ≤ X0 (r ^ 2) + 1e-5 -/ constructor <;> positivity
  obtain ⟨g1, c1⟩ := P r r0; obtain ⟨g2, c2⟩ := P s s0
  --> g1 : 0 ≤ gg r;  c1 : 0 ≤ ch r;  g2 : 0 ≤ gg s;  c2 : 0 ≤ ch s
  obtain k | k := le_or_gt RR s
  --> k : RR ≤ s
  · have : 0 ≤ gg s - gg r + (ch r+ch s)*(s-r) := by
      obtain m | m := le_total RR r
      --> m : RR ≤ r
      · rw [show gg r = 0 by simp [gg, F.out m F.eG0], sub_zero]; /-> ⊢ 0 ≤ gg s + (ch r + ch s) * (s - r) -/ positivity
      --> m : r ≤ RR
      obtain ⟨a, b⟩ := F.slope (F.cell r0 m) (F.cell F.R0 le_rfl) m
      --> a : 0 ≤ sA (blk (idx r)) (blk (idx RR))
      --> b : sA (blk (idx r)) (blk (idx RR)) * (RR - r) ≤ gg RR - gg r + (ch r + ch RR) * (RR - r)
      rw [show ch RR = ch s by simp [ch, F.out k F.eX0, F.out le_rfl F.eX0], show gg RR = 0 by simp [gg, F.out le_rfl F.eG0]] at b
      --> b : sA (blk (idx r)) (blk (idx RR)) * (RR - r) ≤ 0 - gg r + (ch r + ch s) * (RR - r)
      linarith [mul_nonneg a (sub_nonneg.2 m), mul_nonneg (add_nonneg c1 c2) (sub_nonneg.2 k)]
    exact le_trans (b := 0) (mul_nonpos_of_nonpos_of_nonneg (by simp [FK, ft, st, k.not_gt]) (by positivity)) (by positivity)
  --> k : s < RR
  have c := F.cell r0 (l.trans k.le); have d := F.cell s0 k.le
  --> c : Cell (idx r) r;  d : Cell (idx s) s
  obtain ⟨a1, a2, a3, a4, a5, a6, a7⟩ := F.bB c; obtain ⟨b1, b2, b3, b4, b5, b6, b7⟩ := F.bB d
  --> a1 : blk (idx r) < mm;  a2 : 0 ≤ rho (blk (idx r));  a3 : rho (blk (idx r)) ≤ r
  --> a4 : r ≤ rho (blk (idx r) + 1);  a5 : Gl (blk (idx r)) ≤ gg r;  a6 : gg r ≤ Gh (blk (idx r))
  --> a7 : Xl (blk (idx r)) + 1e-5 ≤ ch r;  b1 : blk (idx s) < mm;  b2 : 0 ≤ rho (blk (idx s))
  --> b3 : rho (blk (idx s)) ≤ s;  b4 : s ≤ rho (blk (idx s) + 1);  b5 : Gl (blk (idx s)) ≤ gg s
  --> b6 : gg s ≤ Gh (blk (idx s));  b7 : Xl (blk (idx s)) + 1e-5 ≤ ch s
  obtain ⟨-, -, p, q⟩ := (F.2.2.2.2.2.2.2.2.2.2.2.2.1 _ a1 _ b1).resolve_left (by linarith)
  --> p : 0 < rho (blk (idx r) + 1) + rho (blk (idx s) + 1)
  have := ang_ok q (sq_nonneg (s-r)) (sq_nonneg (r+s)) (pow_le_pow_left₀ (le_max_left _ _) (max_le l' (by linarith)) 2) (by gcongr) (by gcongr) (by gcongr) (pow_le_pow_left₀ (by linarith) (by linarith) 2) t0 t1 e0 he
  refine le_trans (le_of_eq ?_) (this.trans ?_)
  --> ⊢ … = (∑ k ∈ Finset.range 7, f0 (blk (idx r)) k * f0 (blk (idx s)) k - 1 / 32 + (∑ k ∈ Finset.range 7, f1 (blk (idx r)) k * f1 (blk (idx s)) k) * (1 - 2 * t) + (∑ k ∈ Finset.range 7, f2 (blk (idx r)) k * f2 (blk (idx s)) k) * ((1 - 2 * t) ^ 2 - 1 / 3)) * e ^ 3
  · simp only [FK, ft, st, k, l.trans_lt k, if_true, Finset.sum_add_distrib, ← Finset.sum_mul]; ring
  --> ⊢ (1 - t) * (sA (blk (idx r)) (blk (idx s)) * (s - r) ^ 2) + t * ((Xl (blk (idx r)) + Xl (blk (idx s)) + 2e-5 + (Gl (blk (idx r)) + Gl (blk (idx s))) / (rho (blk (idx r) + 1) + rho (blk (idx s) + 1))) * (r + s) ^ 2) ≤ …
  rw [sq, sq, ← mul_assoc _ (s-r), ← mul_assoc _ (r+s)]
  --> ⊢ (1 - t) * (sA (blk (idx r)) (blk (idx s)) * (s - r) * (s - r)) + t * (… * (r + s) * (r + s)) ≤ …
  gcongr _*(?_*_) + _*(?_*_)
  --> ⊢ sA (blk (idx r)) (blk (idx s)) * (s - r) ≤ gg s - gg r + (ch r + ch s) * (s - r)
  · exact (F.slope c d l).2
  --> ⊢ … ≤ gg r + gg s + (ch r + ch s) * (r + s)
  rw [add_mul, add_comm (gg r+gg s)]; refine add_le_add (mul_le_mul_of_nonneg_right (by linarith) (by linarith)) ?_
  --> ⊢ … * (r + s) ≤ gg r + gg s
  rw [div_mul_eq_mul_div, div_le_iff₀ p]; /-> ⊢ … * (r + s) ≤ (gg r + gg s) * … -/ gcongr
lemma pair {r s : ℝ} (r0 : 0 ≤ r) (s0 : 0 ≤ s) {a b : Space} (ha : ‖a‖ = 1) (hb : ‖b‖ = 1) {x y} (hx : x = r • a) (hy : y = s • b) (n : x ≠ y) :
    FK r s ⟪a,b⟫ - 1/32 ≤ ⟪x-y, G0 (r^2) • x - G0 (s^2) • y⟫/‖x-y‖^3 + (ch r+ch s)*(1/‖x-y‖) := by
  have e0 : 0 < ‖x-y‖ := norm_sub_pos_iff.2 n
  have c : |⟪a,b⟫| ≤ 1 := by simpa [ha, hb] using abs_real_inner_le_norm a b
  rw [abs_le] at c
  --> c : -1 ≤ ⟪a, b⟫ ∧ ⟪a, b⟫ ≤ 1
  have e : ‖x-y‖^2 = r^2+s^2-2*r*s*⟪a,b⟫ := by rw [norm_sub_sq_real]; simp [hx, hy, norm_smul, ha, hb, inner_smul_left, inner_smul_right]; /-> ⊢ r ^ 2 - 2 * (s * (r * ⟪a, b⟫)) + s ^ 2 = r ^ 2 + s ^ 2 - 2 * r * s * ⟪a, b⟫ -/ ring
  have f : ⟪x-y, G0 (r^2) • x - G0 (s^2) • y⟫ = gg r*(r-s*⟪a,b⟫)+gg s*(s-r*⟪a,b⟫) := by
    simp only [hx, hy, inner_sub_left, inner_sub_right, real_inner_smul_left, inner_smul_right]; simp [ha, hb, gg, real_inner_comm a b]; /-> ⊢ G0 (r ^ 2) * (r * (r - s * ⟪a, b⟫)) - G0 (s ^ 2) * (s * (r * ⟪a, b⟫ - s)) = G0 (r ^ 2) * r * (r - s * ⟪a, b⟫) + G0 (s ^ 2) * s * (s - r * ⟪a, b⟫) -/ ring
  rw [show (ch r+ch s)*(1/‖x-y‖) = (ch r+ch s)*‖x-y‖^2/‖x-y‖^3 by field_simp, ← add_div, le_div_iff₀ (by positivity), e, f]
  --> ⊢ (FK r s ⟪a, b⟫ - 1 / 32) * ‖x - y‖ ^ 3 ≤ gg r * (r - s * ⟪a, b⟫) + gg s * (s - r * ⟪a, b⟫) + (ch r + ch s) * (r ^ 2 + s ^ 2 - 2 * r * s * ⟪a, b⟫)
  have t : 1-2*((1-⟪a,b⟫)/2) = ⟪a,b⟫ := by ring
  obtain l | l := le_total r s
  --> l : r ≤ s
  · have := F.pair1 (t := (1-⟪a,b⟫)/2) r0 l (by linarith) (by linarith) e0.le (by rw [e]; /-> ⊢ r ^ 2 + s ^ 2 - 2 * r * s * ⟪a, b⟫ = (1 - (1 - ⟪a, b⟫) / 2) * (s - r) ^ 2 + (1 - ⟪a, b⟫) / 2 * (r + s) ^ 2 -/ ring)
    --> this : (FK r s (1 - 2 * ((1 - ⟪a, b⟫) / 2)) - 1 / 32) * ‖x - y‖ ^ 3 ≤ (1 - (1 - ⟪a, b⟫) / 2) * ((gg s - gg r + (ch r + ch s) * (s - r)) * (s - r)) + (1 - ⟪a, b⟫) / 2 * ((gg r + gg s + (ch r + ch s) * (r + s)) * (r + s))
    rw [t] at this; /-> this : (FK r s ⟪a, b⟫ - 1 / 32) * ‖x - y‖ ^ 3 ≤ … -/ linarith
  --> l : s ≤ r
  · have := F.pair1 (t := (1-⟪a,b⟫)/2) s0 l (by linarith) (by linarith) e0.le (by rw [e]; /-> ⊢ r ^ 2 + s ^ 2 - 2 * r * s * ⟪a, b⟫ = (1 - (1 - ⟪a, b⟫) / 2) * (r - s) ^ 2 + (1 - ⟪a, b⟫) / 2 * (s + r) ^ 2 -/ ring)
    --> this : (FK s r (1 - 2 * ((1 - ⟪a, b⟫) / 2)) - 1 / 32) * ‖x - y‖ ^ 3 ≤ (1 - (1 - ⟪a, b⟫) / 2) * ((gg r - gg s + (ch s + ch r) * (r - s)) * (r - s)) + (1 - ⟪a, b⟫) / 2 * ((gg s + gg r + (ch s + ch r) * (s + r)) * (s + r))
    rw [t, show FK s r ⟪a,b⟫ = FK r s ⟪a,b⟫ from Finset.sum_congr rfl fun _ _ => by ring] at this; linarith
lemma other {i} {z n : Space} {D} (c : Cell i ‖z‖) (e : ‖n‖^2 = D) (l : 6.52 < D) : X0 (‖z‖^2)*(1/‖z-n‖) + ⟪z-n, G0 (‖z‖^2) • z⟫/‖z-n‖^3 ≤ Vo (√D) i := by
  rw [← e, Real.sqrt_sq (norm_nonneg _)]
  --> ⊢ X0 (‖z‖ ^ 2) * (1 / ‖z - n‖) + ⟪z - n, G0 (‖z‖ ^ 2) • z⟫ / ‖z - n‖ ^ 3 ≤ Vo ‖n‖ i
  have r0 := F.r0 (i := i+1) c.1
  --> r0 : 0 ≤ rr (i + 1)
  have a : rr (i+1) < ‖n‖ := ((F.rle c.1 le_rfl).trans_lt F.1.2.1).trans (by nlinarith [norm_nonneg n])
  have b : ‖n‖ - rr (i+1) ≤ ‖z-n‖ := by linarith [norm_sub_norm_le n z, norm_sub_rev n z, c.2.2]
  have d : 0 < ‖z-n‖ := by linarith
  have p : 0 ≤ ‖n‖^2 - rr (i+1)^2 := by nlinarith
  have q := (F.pos c.1).2.2.1
  --> q : 0 ≤ mg i
  refine le_trans ?_ (Vb_ok (x := 1/‖z-n‖) (by positivity) (by positivity) (one_div_le_one_div_of_le d (by linarith [norm_sub_le z n, c.2.2])) (one_div_le_one_div_of_le (by linarith) b))
  --> ⊢ … ≤ (Mg i / 2 + Mx i) * (1 / ‖z - n‖) - mg i * (‖n‖ ^ 2 - rr (i + 1) ^ 2) / 2 * (1 / ‖z - n‖) ^ 3
  have g := F.bG c; have x := (F.bX c).2
  --> g : mg i ≤ G0 (‖z‖ ^ 2) ∧ G0 (‖z‖ ^ 2) ≤ Mg i;  x : X0 (‖z‖ ^ 2) ≤ Mx i
  trans (G0 (‖z‖^2)/2+X0 (‖z‖^2))*(1/‖z-n‖) - G0 (‖z‖^2)*(‖n‖^2-‖z‖^2)/2*(1/‖z-n‖)^3
  --> ⊢ … ≤ (G0 (‖z‖ ^ 2) / 2 + X0 (‖z‖ ^ 2)) * (1 / ‖z - n‖) - G0 (‖z‖ ^ 2) * (‖n‖ ^ 2 - ‖z‖ ^ 2) / 2 * (1 / ‖z - n‖) ^ 3
  · rw [inner_smul_right, show ⟪z-n,z⟫ = (‖z-n‖^2+‖z‖^2-‖n‖^2)/2 by rw [norm_sub_sq_real, inner_sub_left, real_inner_self_eq_norm_sq, real_inner_comm]; /-> ⊢ ‖z‖ ^ 2 - ⟪z, n⟫ = (‖z‖ ^ 2 - 2 * ⟪z, n⟫ + ‖n‖ ^ 2 + ‖z‖ ^ 2 - ‖n‖ ^ 2) / 2 -/ ring]
    --> ⊢ X0 (‖z‖ ^ 2) * (1 / ‖z - n‖) + G0 (‖z‖ ^ 2) * ((‖z - n‖ ^ 2 + ‖z‖ ^ 2 - ‖n‖ ^ 2) / 2) / ‖z - n‖ ^ 3 ≤ …
    apply le_of_eq; field_simp; /-> ⊢ X0 (‖z‖ ^ 2) * ‖z - n‖ ^ 2 * 2 + G0 (‖z‖ ^ 2) * (‖z - n‖ ^ 2 + ‖z‖ ^ 2 - ‖n‖ ^ 2) = ‖z - n‖ ^ 2 * (G0 (‖z‖ ^ 2) + X0 (‖z‖ ^ 2) * 2) - G0 (‖z‖ ^ 2) * (‖n‖ ^ 2 - ‖z‖ ^ 2) -/ ring
  --> ⊢ (G0 (‖z‖ ^ 2) / 2 + X0 (‖z‖ ^ 2)) * (1 / ‖z - n‖) - G0 (‖z‖ ^ 2) * (‖n‖ ^ 2 - ‖z‖ ^ 2) / 2 * (1 / ‖z - n‖) ^ 3 ≤ …
  have := mul_le_mul g.1 (sub_le_sub_left (F.cs c).2 (‖n‖^2)) p (q.trans g.1)
  --> this : mg i * (‖n‖ ^ 2 - rr (i + 1) ^ 2) ≤ G0 (‖z‖ ^ 2) * (‖n‖ ^ 2 - ‖z‖ ^ 2)
  grw [this]; gcongr; /-> ⊢ G0 (‖z‖ ^ 2) ≤ Mg i -/ exact g.2
end Facts
lemma onsager (r : Fin 26 → ℝ) (a : Fin 26 → Space) (h : ∀ i, ‖a i‖ = 1) : 2*∑ i, st (fun i => vv (blk i)) (r i) - ∑ k ∈ Finset.range 7, cc k^2 ≤ ∑ i, ∑ j, FK (r i) (r j) ⟪a i, a j⟫ - ∑ i, FK (r i) (r i) 1 := by
  have v (r) : 2*st (fun i => vv (blk i)) r = ∑ k ∈ Finset.range 7, 2*cc k*ft f0 r k - FK r r 1 := by
    simp only [FK, ft, st, vv]; r3; split_ifs <;> ring
  rw [Finset.mul_sum]; simp only [v, Finset.sum_sub_distrib]; rw [sub_right_comm, sub_le_sub_iff_right]
  --> ⊢ ∑ x, ∑ k ∈ Finset.range 7, 2 * cc k * ft f0 (r x) k - ∑ k ∈ Finset.range 7, cc k ^ 2 ≤ ∑ i, ∑ j, FK (r i) (r j) ⟪a i, a j⟫
  simp only [FK, Finset.sum_comm (t := Finset.range 7)]; rw [← Finset.sum_sub_distrib]
  --> ⊢ ∑ x ∈ Finset.range 7, (∑ x_1, 2 * cc x * ft f0 (r x_1) x - cc x ^ 2) ≤ ∑ y ∈ Finset.range 7, ∑ x, ∑ x_1, (ft f0 (r x) y * ft f0 (r x_1) y + ft f1 (r x) y * ft f1 (r x_1) y * ⟪a x, a x_1⟫ + ft f2 (r x) y * ft f2 (r x_1) y * (⟪a x, a x_1⟫ ^ 2 - 1 / 3))
  refine Finset.sum_le_sum fun k _ => ?_
  --> k : ℕ;  x✝ : k ∈ Finset.range 7
  --> ⊢ ∑ x, 2 * cc k * ft f0 (r x) k - cc k ^ 2 ≤ ∑ x, ∑ x_1, (ft f0 (r x) k * ft f0 (r x_1) k + ft f1 (r x) k * ft f1 (r x_1) k * ⟪a x, a x_1⟫ + ft f2 (r x) k * ft f2 (r x_1) k * (⟪a x, a x_1⟫ ^ 2 - 1 / 3))
  have P {ι : Type} [Fintype ι] (f : Fin 26 → ι → ℝ) : 0 ≤ ∑ i, ∑ j, ∑ m, f i m*f j m := by
    simp only [Finset.sum_comm (t := (Finset.univ : Finset ι)), ← Finset.sum_mul_sum]; /-> ⊢ 0 ≤ ∑ x, (∑ i, f i x) * ∑ i, f i x -/ exact Finset.sum_nonneg fun _ _ => mul_self_nonneg _
  have p1 : 0 ≤ ∑ i, ∑ j, ft f1 (r i) k*ft f1 (r j) k*⟪a i,a j⟫ := (P fun i (m : Fin 3) => ft f1 (r i) k*a i m).trans_eq (Finset.sum_congr rfl fun i _ => Finset.sum_congr rfl fun j _ => by rw [inn3, Fin.sum_univ_three]; /-> i : Fin 26;  x✝¹ : i ∈ Finset.univ;  j : Fin 26;  x✝ : j ∈ Finset.univ  ⊢ ft f1 (r i) k * (a i).ofLp 0 * (ft f1 (r j) k * (a j).ofLp 0) + ft f1 (r i) k * (a i).ofLp 1 * (ft f1 (r j) k * (a j).ofLp 1) + ft f1 (r i) k * (a i).ofLp 2 * (ft f1 (r j) k * (a j).ofLp 2) = ft f1 (r i) k * ft f1 (r j) k * ((a i).ofLp 0 * (a j).ofLp 0 + (a i).ofLp 1 * (a j).ofLp 1 + (a i).ofLp 2 * (a j).ofLp 2) -/ ring)
  have p2 : 0 ≤ ∑ i, ∑ j, ft f2 (r i) k*ft f2 (r j) k*(⟪a i,a j⟫^2-1/3) := (P fun i (m : Fin 3 × Fin 3) => ft f2 (r i) k*(a i m.1*a i m.2 - if m.1 = m.2 then 1/3 else 0)).trans_eq (Finset.sum_congr rfl fun i _ => Finset.sum_congr rfl fun j _ => by
    --> i : Fin 26;  x✝¹ : i ∈ Finset.univ;  j : Fin 26;  x✝ : j ∈ Finset.univ
    --> ⊢ ∑ m, ft f2 (r i) k * ((a i).ofLp m.1 * (a i).ofLp m.2 - if m.1 = m.2 then 1 / 3 else 0) * (ft f2 (r j) k * ((a j).ofLp m.1 * (a j).ofLp m.2 - if m.1 = m.2 then 1 / 3 else 0)) = ft f2 (r i) k * ft f2 (r j) k * (⟪a i, a j⟫ ^ 2 - 1 / 3)
    have x := nrm3 (a i); have y := nrm3 (a j); rw [h] at x y
    --> x : 1 ^ 2 = (a i).ofLp 0 ^ 2 + (a i).ofLp 1 ^ 2 + (a i).ofLp 2 ^ 2
    --> y : 1 ^ 2 = (a j).ofLp 0 ^ 2 + (a j).ofLp 1 ^ 2 + (a j).ofLp 2 ^ 2
    simp [inn3, Fintype.sum_prod_type, Fin.sum_univ_three]; linear_combination ft f2 (r i) k*ft f2 (r j) k/3*(x+y))
  simp only [Finset.sum_add_distrib]; rw [← Finset.sum_mul_sum, ← Finset.mul_sum]
  --> ⊢ 2 * cc k * ∑ i, ft f0 (r i) k - cc k ^ 2 ≤ (∑ i, ft f0 (r i) k) * ∑ j, ft f0 (r j) k + ∑ x, ∑ x_1, … + ∑ x, ∑ x_1, …
  linarith [sq_nonneg (∑ i, ft f0 (r i) k - cc k)]
def GV (z : Space) : Space := G0 (‖z-cS‖^2) • (z-cS)
lemma Facts.pairs (F : Facts) {x : Cf 26} (n : ∀ i j, i ≠ j → x i ≠ x j) : ∑ i, st (fun i => vv (blk i)) ‖x i-cS‖ - ((∑ k ∈ Finset.range 7, cc k^2)/2 + 338/32) ≤
    (∑ i, ∑ j, ⟪x i - x j, GV (x i) - GV (x j)⟫/‖x i - x j‖^3)/2 + ∑ i, ch ‖x i-cS‖ * ∑ j, 1/‖x i - x j‖ := by
  have ex (z : Space) : ∃ a : Space, ‖a‖ = 1 ∧ z = ‖z‖ • a := by
    by_cases e : z = 0
    --> e : z = 0
    · exact ⟨EuclideanSpace.single 0 1, by simp [e]⟩
    --> e : ¬z = 0
    · exact ⟨‖z‖⁻¹ • z, by simp [norm_smul, smul_smul, e]⟩
  choose a ha e using fun i => ex (x i - cS)
  --> a : Fin 26 → Space;  ha : ∀ (i : Fin 26), ‖a i‖ = 1;  e : ∀ (i : Fin 26), x i - cS = ‖x i - cS‖ • a i
  have O := onsager (fun i => ‖x i-cS‖) a ha
  --> O : 2 * ∑ i, st (fun i => vv (blk i)) ‖x i - cS‖ - ∑ k ∈ Finset.range 7, cc k ^ 2 ≤ ∑ i, ∑ j, FK ‖x i - cS‖ ‖x j - cS‖ ⟪a i, a j⟫ - ∑ i, FK ‖x i - cS‖ ‖x i - cS‖ 1
  have K (i j) : FK ‖x i-cS‖ ‖x j-cS‖ ⟪a i,a j⟫ - 1/32 - (if i = j then FK ‖x i-cS‖ ‖x i-cS‖ 1 else 0) ≤ ⟪x i - x j, GV (x i) - GV (x j)⟫/‖x i - x j‖^3 + (ch ‖x i-cS‖*(1/‖x i-x j‖) + ch ‖x j-cS‖*(1/‖x j-x i‖)) := by
    split_ifs with k
    --> k : i = j  ⊢ … - FK ‖x i - cS‖ ‖x i - cS‖ 1 ≤ …
    · simp [k, ha]
    --> k : ¬i = j
    --> ⊢ FK ‖x i - cS‖ ‖x j - cS‖ ⟪a i, a j⟫ - 1 / 32 - 0 ≤ ⟪x i - x j, GV (x i) - GV (x j)⟫ / ‖x i - x j‖ ^ 3 + (ch ‖x i - cS‖ * (1 / ‖x i - x j‖) + ch ‖x j - cS‖ * (1 / ‖x j - x i‖))
    have := F.pair (norm_nonneg _) (norm_nonneg _) (ha i) (ha j) (e i) (e j) (by simpa using n i j k)
    --> this : FK ‖x i - cS‖ ‖x j - cS‖ ⟪a i, a j⟫ - 1 / 32 ≤ ⟪x i - cS - (x j - cS), G0 (‖x i - cS‖ ^ 2) • (x i - cS) - G0 (‖x j - cS‖ ^ 2) • (x j - cS)⟫ / ‖x i - cS - (x j - cS)‖ ^ 3 + (ch ‖x i - cS‖ + ch ‖x j - cS‖) * (1 / ‖x i - cS - (x j - cS)‖)
    rw [sub_sub_sub_cancel_right] at this; rw [norm_sub_rev (x j) (x i)]; unfold GV; /-> this : … ≤ ⟪x i - x j, …⟫ / ‖x i - x j‖ ^ 3 + (ch ‖x i - cS‖ + ch ‖x j - cS‖) * (1 / ‖x i - x j‖)  ⊢ … ≤ ⟪x i - x j, G0 (‖x i - cS‖ ^ 2) • (x i - cS) - G0 (‖x j - cS‖ ^ 2) • (x j - cS)⟫ / ‖x i - x j‖ ^ 3 + (ch ‖x i - cS‖ * (1 / ‖x i - x j‖) + ch ‖x j - cS‖ * (1 / ‖x i - x j‖)) -/ linarith
  have K := Finset.sum_le_sum (s := .univ) fun i _ => Finset.sum_le_sum (s := .univ) fun j _ => K i j
  --> K : ∑ i, ∑ i_1, (FK ‖x i - cS‖ ‖x i_1 - cS‖ ⟪a i, a i_1⟫ - 1 / 32 - if i = i_1 then FK ‖x i - cS‖ ‖x i - cS‖ 1 else 0) ≤ ∑ i, ∑ i_1, (⟪x i - x i_1, GV (x i) - GV (x i_1)⟫ / ‖x i - x i_1‖ ^ 3 + (ch ‖x i - cS‖ * (1 / ‖x i - x i_1‖) + ch ‖x i_1 - cS‖ * (1 / ‖x i_1 - x i‖)))
  simp only [Finset.sum_add_distrib, Finset.sum_sub_distrib, Finset.sum_ite_eq, Finset.mem_univ, if_true, Finset.sum_const, Finset.card_fin, nsmul_eq_mul] at K
  --> K : ∑ x_1, ∑ x_2, FK ‖x x_1 - cS‖ ‖x x_2 - cS‖ ⟪a x_1, a x_2⟫ - ↑26 * (↑26 * (1 / 32)) - ∑ x_1, FK ‖x x_1 - cS‖ ‖x x_1 - cS‖ 1 ≤ ∑ x_1, ∑ x_2, ⟪x x_1 - x x_2, GV (x x_1) - GV (x x_2)⟫ / ‖x x_1 - x x_2‖ ^ 3 + (∑ x_1, ∑ x_2, ch ‖x x_1 - cS‖ * (1 / ‖x x_1 - x x_2‖) + ∑ x_1, ∑ x_2, ch ‖x x_2 - cS‖ * (1 / ‖x x_2 - x x_1‖))
  rw [Finset.sum_comm (f := fun i j => ch ‖x j-cS‖*(1/‖x j-x i‖))] at K
  --> K : … ≤ … + (… + ∑ y, ∑ x_1, ch ‖x y - cS‖ * (1 / ‖x y - x x_1‖))
  simp only [Finset.mul_sum]; push_cast at K; /-> K : … - 26 * (26 * (1 / 32)) - … ≤ … + (… + ∑ x_1, ∑ x_2, ch ‖x x_1 - cS‖ * (1 / ‖x x_1 - x x_2‖))  ⊢ … ≤ … + ∑ x_1, ∑ i, ch ‖x x_1 - cS‖ * (1 / ‖x x_1 - x i‖) -/ linarith
end PartF
section PartG
open Numerics
attribute [local irreducible] Numerics.nn Numerics.mm
def dV (r : ℝ) : ℝ := if r < 0.000072 then 16/r - 16*(3*0.000072^2-r^2)/(2*0.000072^3) else 0
@[fun_prop] lemma dV_m : Measurable dV := Measurable.ite measurableSet_Iio (by fun_prop) measurable_const
lemma dV_eq {r : ℝ} (h : 0 < r) : dV r = 16*shape (min 1 (r/0.000072))/r := by
  unfold dV shape; split_ifs with k
  --> k : r < 72e-6
  --> ⊢ 16 / r - 16 * (3 * 72e-6 ^ 2 - r ^ 2) / (2 * 72e-6 ^ 3) = 16 * ((1 - min 1 (r / 72e-6)) * (1 - min 1 (r / 72e-6)) * (2 + min 1 (r / 72e-6)) / 2) / r
  · rw [min_eq_right ((div_le_one (by norm_num)).2 k.le)]; field_simp; /-> ⊢ 72e-6 ^ 3 * 2 - r * (3 * 72e-6 ^ 2 - r ^ 2) = (72e-6 - r) ^ 2 * (72e-6 * 2 + r) -/ ring
  --> k : ¬r < 72e-6
  --> ⊢ 0 = 16 * ((1 - min 1 (r / 72e-6)) * (1 - min 1 (r / 72e-6)) * (2 + min 1 (r / 72e-6)) / 2) / r
  · rw [min_eq_left ((one_le_div (by norm_num)).2 (not_lt.1 k))]; /-> ⊢ 0 = 16 * ((1 - 1) * (1 - 1) * (2 + 1) / 2) / r -/ simp
lemma shape0 {y : ℝ} (h : 0 ≤ y) : 0 ≤ shape y := by unfold shape; rw [← sq]; /-> ⊢ 0 ≤ (1 - y) ^ 2 * (2 + y) / 2 -/ positivity
lemma shape_le {x y : ℝ} (a : 0 ≤ x) (b : x ≤ y) (c : y ≤ 1) : shape y ≤ shape x := by
  unfold shape; /-> ⊢ (1 - y) * (1 - y) * (2 + y) / 2 ≤ (1 - x) * (1 - x) * (2 + x) / 2 -/ linarith [mul_nonneg (sub_nonneg.2 b) (show 0 ≤ 3-x^2-x*y-y^2 by nlinarith)]
lemma dV0 {r : ℝ} (h : 0 < r) : 0 ≤ dV r := by have := shape0 (y := min 1 (r/0.000072)) (by positivity); rw [dV_eq h]; /-> this : 0 ≤ shape (min 1 (r / 72e-6))  ⊢ 0 ≤ 16 * shape (min 1 (r / 72e-6)) / r -/ positivity
lemma Sm.idV {ψ : Cf 26 → ℝ} (h : Sm ψ) (i) : Integrable fun x => dV ‖x i - cS‖*ψ x^2 := h.idom i cS (k := fun z => dV ‖z-cS‖) (by fun_prop) 16 |dV 0| fun z => by
  --> ⊢ |dV ‖z - cS‖| ≤ 16 / ‖z - cS‖ + |dV 0|
  obtain e | e := (norm_nonneg (z-cS)).eq_or_lt
  --> e : 0 = ‖z - cS‖
  · simp [← e]
  --> e : 0 < ‖z - cS‖
  rw [abs_of_nonneg (dV0 e), dV_eq e]; grw [shape_le le_rfl (by positivity) (min_le_left _ _)]; /-> ⊢ 16 * shape 0 / ‖z - cS‖ ≤ 16 / ‖z - cS‖ + |dV 0| -/ simp [shape]
lemma spr (x : Cf 26) : spreadCharge 16 cS 0.000072 x = ∑ i, dV ‖x i - cS‖ := rfl
lemma pv : PV (spreadCharge 16 cS 0.000072) := fun ψ h => (Ge.sum (a := fun _ => 0) fun i => ⟨h.idV i, integral_nonneg_of_ae ((Measure.ae_eval_ne (fun _ : Fin 26 => (volume : Measure Space)) i cS).mono fun x hx => mul_nonneg (dV0 (norm_sub_pos_iff.2 hx)) (sq_nonneg _))⟩).cg (fun x => by rw [spr, Finset.sum_mul]) (by simp)
lemma ae_inj : ∀ᵐ x : Cf 26, ∀ i j, i ≠ j → x i ≠ x j := …  -- left out, as it's much like another proof
def MV (z : Space) : ℝ := (3*G0 (‖z-cS‖^2) - 2*‖z-cS‖^2*G1 (‖z-cS‖^2) + X0 (‖z-cS‖^2))*(1/2)
def VO (i : ℕ) : ℝ := 9*Vo (√13.06161) i + Vo (√25.830836) i + Vo (√6.523268) i
def k1 (z : Space) (u : ℝ) (p : Space) : ℝ := (G0 (‖z‖^2)+X0 (‖z‖^2)/2+0.00001/4)*‖p‖^2 - 2*G1 (‖z‖^2)*⟪p,z⟫^2 + (2*‖z‖^2*G2 (‖z‖^2) - 5*G1 (‖z‖^2) - X1 (‖z‖^2))*⟪p,z⟫*u
def h1 (z : Space) (u : ℝ) (p : Space) : ℝ := k1 z u p + (st (fun i => vv (blk i)) ‖z‖ - st VO ‖z‖ + mu - 16*(G0 (‖z‖^2)+X0 (‖z‖^2))/‖z‖ - 60281000*dV ‖z‖)*u^2
lemma nsd : ‖ns 1 - cS‖^2 = 13.06161 ∧ ‖ns 2 - cS‖^2 = 25.830836 ∧ ‖ns 3 - cS‖^2 = 6.523268 := by simp only [nrm3]; simp [ns, cS]; /-> ⊢ (2.221 + 1.376) ^ 2 + (-0.169 - 0.182) ^ 2 = 13.06161 ∧ (3.644 + 1.376) ^ 2 + (0.976 - 0.182) ^ 2 = 25.830836 ∧ (-1.624 + 1.376) ^ 2 + (-2.36 - 0.182) ^ 2 = 6.523268 -/ norm_num
lemma dns (z : Space) : HasFDerivAt (fun z => ‖z-cS‖^2) ((2:ℝ) • innerSL ℝ (z-cS)) z := ((hasFDerivAt_id z).sub_const cS).norm_sq.congr_fderiv (by ext; /-> ⊢ (2 • (innerSL ℝ) (id z - cS) ∘SL ContinuousLinearMap.id ℝ Space) x✝ = (2 • (innerSL ℝ) (z - cS)) x✝ -/ simp)
namespace Facts
variable (F : Facts)
include F
lemma dG (z v) : fderiv ℝ GV z v = G0 (‖z-cS‖^2) • v - (2*G1 (‖z-cS‖^2)*⟪v,z-cS⟫) • (z-cS) := by
  have d : HasFDerivAt GV _ z := ((F.eG1.der _).comp_hasFDerivAt z (dns z)).smul ((hasFDerivAt_id z).sub_const cS)
  --> d : HasFDerivAt GV ((It G1 ∘ fun z => ‖z - cS‖ ^ 2) z • ContinuousLinearMap.id ℝ Space + (-G1 (‖z - cS‖ ^ 2) • 2 • (innerSL ℝ) (z - cS)).smulRight (z - cS)) z
  rw [d.fderiv, real_inner_comm]; simp [G0, inner_sub_left]; /-> ⊢ It G1 (‖z - cS‖ ^ 2) • v + -((G1 (‖z - cS‖ ^ 2) * (2 * (⟪z, v⟫ - ⟪cS, v⟫))) • (z - cS)) = It G1 (‖z - cS‖ ^ 2) • v - (2 * G1 (‖z - cS‖ ^ 2) * (⟪z, v⟫ - ⟪cS, v⟫)) • (z - cS) -/ module
lemma dM (z v) : fderiv ℝ MV z v = (2*‖z-cS‖^2*G2 (‖z-cS‖^2) - 5*G1 (‖z-cS‖^2) - X1 (‖z-cS‖^2))*⟪v,z-cS⟫ := by
  have e (s) := ((((F.eG1.der s).const_mul 3).fun_sub (((hasDerivAt_id' s).const_mul 2).fun_mul (F.eG2.der s))).fun_add (F.eX1.der s)).mul_const (1/2)
  --> e : ∀ (s : ℝ), HasDerivAt (fun y => (3 * It G1 y - 2 * y * It G2 y + It X1 y) * (1 / 2)) ((3 * -G1 s - (2 * 1 * It G2 s + 2 * s * -G2 s) + -X1 s) * (1 / 2)) s
  have d := (e _).comp_hasFDerivAt z (dns z)
  --> d : HasFDerivAt ((fun y => (3 * It G1 y - 2 * y * It G2 y + It X1 y) * (1 / 2)) ∘ fun z => ‖z - cS‖ ^ 2) (((3 * -G1 (‖z - cS‖ ^ 2) - (2 * 1 * It G2 (‖z - cS‖ ^ 2) + 2 * ‖z - cS‖ ^ 2 * -G2 (‖z - cS‖ ^ 2)) + -X1 (‖z - cS‖ ^ 2)) * (1 / 2)) • 2 • (innerSL ℝ) (z - cS)) z
  rw [HasFDerivAt.fderiv (f := MV) d, real_inner_comm]; simp [G1, inner_sub_left]; /-> ⊢ (-(3 * It G2 (‖z - cS‖ ^ 2)) - (2 * It G2 (‖z - cS‖ ^ 2) + -(2 * ‖z - cS‖ ^ 2 * G2 (‖z - cS‖ ^ 2))) + -X1 (‖z - cS‖ ^ 2)) * 2⁻¹ * (2 * (⟪z, v⟫ - ⟪cS, v⟫)) = (… - 5 * It G2 (‖z - cS‖ ^ 2) - X1 (‖z - cS‖ ^ 2)) * (⟪z, v⟫ - ⟪cS, v⟫) -/ ring
lemma tr (z) : 2*MV z - trc (fderiv ℝ GV z) = X0 (‖z-cS‖^2) := by
  simp only [trc, ent, F.dG, MV, inn3, nrm3]; simp; ring
lemma csh {f l h} (e : Enc f l h) : HasCompactSupport fun z : Space => f (‖z-cS‖^2) := (F.csup e).comp_homeomorph (Homeomorph.subRight cS)
lemma fld : ∃ L, Fld GV MV L := by
  have s : ContDiff ℝ ∞ fun z : Space => ‖z-cS‖^2 := (contDiff_norm_sq ℝ).comp (by fun_prop)
  have g : ContDiff ℝ ∞ GV := (F.eG0.d.comp s).smul (by fun_prop : ContDiff ℝ ∞ fun z : Space => z-cS)
  have c : HasCompactSupport GV := (F.csh F.eG0).smul_right
  obtain ⟨L, h⟩ := (c.fderiv ℝ).exists_bound_of_continuous (g.continuous_fderiv (by simp))
  --> L : ℝ;  h : ∀ (x : Space), ‖fderiv ℝ GV x‖ ≤ L
  refine ⟨L, g, ⟨(((contDiff_const.mul (F.eG0.d.comp s)).sub ((contDiff_const.mul s).mul (F.eG1.d.comp s))).add (F.eX0.d.comp s)).mul contDiff_const, (((F.csh F.eG0).mul_left.sub (F.csh F.eG1).mul_left).add (F.csh F.eX0)).mul_right⟩, (norm_nonneg _).trans (h 0), h, fun a => ?_⟩
  --> a : Fin 4  ⊢ GV (ns a) = 0
  have k (z) (h : 6.52 < ‖z-cS‖^2) : GV z = 0 := by rw [GV, F.eG0.z _ (by have : RR < _ := F.1.2.1; nlinarith [F.R0]), zero_smul]
  match a with
  --> ⊢ GV (ns 0) = 0
  | 0 => simp [GV, ns]
  | 1 | 2 | 3 => apply k; linarith [nsd]
lemma nuc (z) : X0 (‖z-cS‖^2)*Att z + Fo GV z ≤ 16*(G0 (‖z-cS‖^2)+X0 (‖z-cS‖^2))/‖z-cS‖ + st VO ‖z-cS‖ := by
  unfold st; split_ifs with h
  swap; /-> h : ¬‖z - cS‖ < RR  ⊢ X0 (‖z - cS‖ ^ 2) * Att z + Fo GV z ≤ 16 * (G0 (‖z - cS‖ ^ 2) + X0 (‖z - cS‖ ^ 2)) / ‖z - cS‖ + 0 -/ simp [Fo, GV, F.out (not_lt.1 h) F.eG0, F.out (not_lt.1 h) F.eX0]
  --> h : ‖z - cS‖ < RR  ⊢ X0 (‖z - cS‖ ^ 2) * Att z + Fo GV z ≤ … + VO (idx ‖z - cS‖)
  have C := F.cell (norm_nonneg _) h.le
  --> C : Cell (idx ‖z - cS‖) ‖z - cS‖
  have a := F.other C nsd.1 (by norm_num); have b := F.other C nsd.2.1 (by norm_num); have c := F.other C nsd.2.2 (by norm_num)
  --> a : X0 (‖z - cS‖ ^ 2) * (1 / ‖z - cS - (ns 1 - cS)‖) + ⟪z - cS - (ns 1 - cS), G0 (‖z - cS‖ ^ 2) • (z - cS)⟫ / ‖z - cS - (ns 1 - cS)‖ ^ 3 ≤ Vo (√13.06161) (idx ‖z - cS‖)
  --> b : X0 (‖z - cS‖ ^ 2) * (1 / ‖z - cS - (ns 2 - cS)‖) + ⟪z - cS - (ns 2 - cS), G0 (‖z - cS‖ ^ 2) • (z - cS)⟫ / ‖z - cS - (ns 2 - cS)‖ ^ 3 ≤ Vo (√25.830836) (idx ‖z - cS‖)
  --> c : X0 (‖z - cS‖ ^ 2) * (1 / ‖z - cS - (ns 3 - cS)‖) + ⟪z - cS - (ns 3 - cS), G0 (‖z - cS‖ ^ 2) • (z - cS)⟫ / ‖z - cS - (ns 3 - cS)‖ ^ 3 ≤ Vo (√6.523268) (idx ‖z - cS‖)
  rw [sub_sub_sub_cancel_right] at a b c
  --> a : X0 (‖z - cS‖ ^ 2) * (1 / ‖z - ns 1‖) + ⟪z - ns 1, G0 (‖z - cS‖ ^ 2) • (z - cS)⟫ / ‖z - ns 1‖ ^ 3 ≤ Vo (√13.06161) (idx ‖z - cS‖)
  --> b : X0 (‖z - cS‖ ^ 2) * (1 / ‖z - ns 2‖) + ⟪z - ns 2, G0 (‖z - cS‖ ^ 2) • (z - cS)⟫ / ‖z - ns 2‖ ^ 3 ≤ Vo (√25.830836) (idx ‖z - cS‖)
  --> c : X0 (‖z - cS‖ ^ 2) * (1 / ‖z - ns 3‖) + ⟪z - ns 3, G0 (‖z - cS‖ ^ 2) • (z - cS)⟫ / ‖z - ns 3‖ ^ 3 ≤ Vo (√6.523268) (idx ‖z - cS‖)
  have e (y : Space) (g : ℝ) : ⟪y, g • y⟫/‖y‖^3 = g/‖y‖ := by
    rw [inner_smul_right, real_inner_self_eq_norm_sq]; by_cases h : ‖y‖ = 0
    --> h : ‖y‖ = 0  ⊢ g * ‖y‖ ^ 2 / ‖y‖ ^ 3 = g / ‖y‖
    · simp [h]
    --> h : ¬‖y‖ = 0  ⊢ g * ‖y‖ ^ 2 / ‖y‖ ^ 3 = g / ‖y‖
    · field_simp
  simp only [Att, Fo, GV, VO, Fin.sum_univ_four, show ns 0 = cS from rfl, e, Zs, Matrix.cons_val]
  linear_combination 9*a+b+c
lemma bdd {f l h} (e : Enc f l h) : ∃ C, ∀ z : Space, |f (‖z‖^2)| ≤ C := (F.csup e).exists_bound_of_continuous (e.d.continuous.comp (by fun_prop))
lemma ih1 {ψ : Cf 26 → ℝ} (h : Sm ψ) (i) : Integrable fun x => h1 (x i - cS) (ψ x) (Dg ψ x i) := by
  have := F.eG0.d.continuous; have := F.eG1.d.continuous; have := F.eG2.d.continuous; have := F.eX0.d.continuous; have := F.eX1.d.continuous
  --> this✝³ : Continuous G0;  this✝² : Continuous G1;  this✝¹ : Continuous G2;  this✝ : Continuous X0
  --> this : Continuous X1
  have := h.c; have := h.cD i
  --> this✝ : Continuous ψ;  this : Continuous fun x => Dg ψ x i
  have a : Integrable fun x => k1 (x i - cS) (ψ x) (Dg ψ x i) := h.int (by unfold k1; fun_prop) fun x _ e => by simp [k1, Dg_zero e]
  have b (g) : Integrable fun x => st g ‖x i-cS‖*ψ x^2 := (st_b g).elim fun C k => h.idom i cS (k := fun z => st g ‖z-cS‖) (by fun_prop) 0 C (by simp [k])
  have c {f l H} (e : Enc f l H) : Integrable fun x => f (‖x i-cS‖^2)*(1/‖x i-cS‖*ψ x^2) := (F.bdd e).elim fun C k => (h.inuc i cS).bdd_mul (e.d.continuous.comp (by fun_prop)).aestronglyMeasurable (.of_forall fun x => k _)
  exact icg (((((a.add (b fun i => vv (blk i))).sub (b VO)).add (h.i2.const_mul mu)).sub (((c F.eG0).add (c F.eX0)).const_mul 16)).sub ((h.idV i).const_mul 60281000)) fun x => by simp only [h1, Pi.add_apply, Pi.sub_apply]; /-> x : Cf 26  ⊢ (long) -/ ring
lemma one {u p} (h : Reg u p) (I : Integrable fun z => h1 z (u z) (p z)) (big : 0.000072 ≤ RR) : 0 ≤ SA*(∫ z, h1 z (u z) (p z)) + ∑ k ∈ Finset.range 3, (∫ z, ip (ww k) (‖z‖^2) * u z)^2 := by
  refine F.radial h I (fun z l => ?_) (fun r l => ?_) fun i hi r m => ?_
  --> z : Space;  l : RR < ‖z‖  ⊢ 0 ≤ h1 z (u z) (p z)
  · have o {f a b} := F.out (f := f) (l := a) (h := b) l.le
    --> o : ∀ {f : ℝ → ℝ} {a b : ℕ → ℝ}, Enc f a b → f (‖z‖ ^ 2) = 0
    have := F.1.2.2.1
    --> this : 0 ≤ mu
    simp [h1, k1, st, dV, l.le.not_gt, (big.trans l.le).not_gt, o F.eG0, o F.eG1, o F.eG2, o F.eX0, o F.eX1]; /-> ⊢ 0 ≤ 1e-5 / 4 * ‖p z‖ ^ 2 + mu * u z ^ 2 -/ positivity
  --> r : ℝ;  l : 0 ≤ r  ⊢ Continuous fun w => h1 (r • ↑w) (u (r • ↑w)) (p (r • ↑w))
  · have := h.cu; have := h.cp; simp only [h1, k1, nrw l]; /-> this✝ : Continuous u;  this : Continuous p  ⊢ Continuous fun w => (G0 (r ^ 2) + X0 (r ^ 2) / 2 + 1e-5 / 4) * ‖p (r • ↑w)‖ ^ 2 - 2 * G1 (r ^ 2) * ⟪p (r • ↑w), r • ↑w⟫ ^ 2 + (2 * r ^ 2 * G2 (r ^ 2) - 5 * G1 (r ^ 2) - X1 (r ^ 2)) * ⟪p (r • ↑w), r • ↑w⟫ * u (r • ↑w) + (st (fun i => vv (blk i)) r - st VO r + mu - 16 * (G0 (r ^ 2) + X0 (r ^ 2)) / r - 60281000 * dV r) * u (r • ↑w) ^ 2 -/ fun_prop
  --> i : ℕ;  hi : i < nn;  r : ℝ;  m : r ∈ Ioo (rr i) (rr (i + 1))
  --> ⊢ ∃ c ∈ Icc (cb i 0) (cb i 1), ∀ (w : ↑Sph), PP i * (r * ⟪p (r • ↑w), ↑w⟫) ^ 2 + 2 * c * (r * ⟪p (r • ↑w), ↑w⟫) * u (r • ↑w) + qq i * u (r • ↑w) ^ 2 + (mg i + mx i / 2) * (r ^ 2 * (‖p (r • ↑w)‖ ^ 2 - ⟪p (r • ↑w), ↑w⟫ ^ 2)) ≤ r ^ 2 * h1 (r • ↑w) (u (r • ↑w)) (p (r • ↑w))
  have C : Cell i r := ⟨hi, m.1.le, m.2.le⟩
  have i0 := F.r0 hi.le
  --> i0 : 0 ≤ rr i
  have r0 := i0.trans_lt m.1
  --> r0 : 0 < r
  have rR : r < RR := m.2.trans_le (F.rle hi le_rfl)
  refine ⟨_, F.bC C, fun w => ?_⟩
  --> w : ↑Sph
  --> ⊢ PP i * (r * ⟪p (r • ↑w), ↑w⟫) ^ 2 + 2 * ((2 * r ^ 2 * G2 (r ^ 2) - 5 * G1 (r ^ 2) - X1 (r ^ 2)) * r ^ 2 / 2) * (r * ⟪p (r • ↑w), ↑w⟫) * u (r • ↑w) + qq i * u (r • ↑w) ^ 2 + … ≤ …
  simp only [h1, k1, nrw r0.le, inner_smul_right, st, rR, if_true, F.idx_eq hi m]
  --> ⊢ … ≤ r ^ 2 * ((G0 (r ^ 2) + X0 (r ^ 2) / 2 + 1e-5 / 4) * ‖p (r • ↑w)‖ ^ 2 - 2 * G1 (r ^ 2) * (r * ⟪p (r • ↑w), ↑w⟫) ^ 2 + (2 * r ^ 2 * G2 (r ^ 2) - 5 * G1 (r ^ 2) - X1 (r ^ 2)) * (r * ⟪p (r • ↑w), ↑w⟫) * u (r • ↑w) + (vv (blk i) - VO i + mu - 16 * (G0 (r ^ 2) + X0 (r ^ 2)) / r - 60281000 * dV r) * u (r • ↑w) ^ 2)
  generalize p (r • w.1) = P; generalize u (r • w.1) = U
  --> P : Space;  U : ℝ
  --> ⊢ PP i * (r * ⟪P, ↑w⟫) ^ 2 + … * (r * ⟪P, ↑w⟫) * U + qq i * U ^ 2 + (mg i + mx i / 2) * (r ^ 2 * (‖P‖ ^ 2 - ⟪P, ↑w⟫ ^ 2)) ≤ r ^ 2 * (… * ‖P‖ ^ 2 - 2 * G1 (r ^ 2) * (r * ⟪P, ↑w⟫) ^ 2 + … * (r * ⟪P, ↑w⟫) * U + … * U ^ 2)
  have cs : 0 ≤ ‖P‖^2 - ⟪P,w.1⟫^2 := sub_nonneg.2 (sq_le_sq.2 (by simpa using abs_real_inner_le_norm P w.1))
  have a : PP i ≤ G0 (r^2) - 2*r^2*G1 (r^2) + X0 (r^2)/2+0.00001/4 := by unfold PP; /-> ⊢ Dl i + mx i / 2 + 1e-5 / 4 ≤ G0 (r ^ 2) - 2 * r ^ 2 * G1 (r ^ 2) + X0 (r ^ 2) / 2 + 1e-5 / 4 -/ linarith [F.bD C, F.bX C]
  have b : mg i + mx i/2 ≤ G0 (r^2) + X0 (r^2)/2+0.00001/4 := by linarith [F.bG C, F.bX C]
  have c : qq i ≤ (vv (blk i) - VO i + mu)*r^2 - 16*r*(G0 (r^2)+X0 (r^2)+60281000*shape (min 1 (r/0.000072))) := by
    have s := shape_le (x := min 1 (rr i/0.000072)) (y := min 1 (r/0.000072)) (by positivity) (by grw [C.2.1]) (min_le_left _ _)
    --> s : shape (min 1 (r / 72e-6)) ≤ shape (min 1 (rr i / 72e-6))
    exact sub_le_sub (F.lo_le C (by unfold VO; linarith)) (mul_le_mul (by linarith [m.2]) (by linarith [F.bG C, F.bX C]) (by linarith [F.GX0 r0.le, shape0 (y := min 1 (r/0.000072)) (by positivity)]) (by linarith [m.2]))
  grw [a, b, c, dV_eq r0]; apply le_of_eq; field_simp; ring
lemma final {b : ℝ} (b0 : 0 < b) (big : 0.000072 ≤ RR) (hb : (2*∑ k ∈ Finset.range 3, nw k + 26*(mu+0.00729) + (∑ k ∈ Finset.range 7, cc k^2)/2 + 338/32)/60281000 < b) : 0 ≤ quantity ∧ ¬ b ≤ quantity := by
  refine finish pv b0 fun Δ l H => ?_
  --> Δ : ℝ;  l : b ≤ Δ
  --> H : ∀ (ψ : Cf 26 → ℝ), Sm ψ → Pauli 13 ψ → Δ * ∫ (x : Cf 26), ψ x ^ 2 ≤ (∫ (x : Cf 26), qd ψ x) + ∫ (x : Cf 26), spreadCharge 16 cS 72e-6 x * ψ x ^ 2
  --> ⊢ ∃ ε > 0, ∀ (ψ : Cf 26 → ℝ), Sm ψ → Pauli 13 ψ → ε * ∫ (x : Cf 26), ψ x ^ 2 ≤ ∫ (x : Cf 26), qd ψ x
  obtain ⟨L, fl⟩ := F.fld
  --> L : ℝ;  fl : Fld GV MV L
  set K := 26*(mu+0.00729) + (∑ k ∈ Finset.range 7, cc k^2)/2 + 338/32 with hK
  refine fl.gap (a := 60281000*Δ - K - 2*∑ k ∈ Finset.range 3, nw k) (b := 60281000+0.00026) (by linarith) fun ψ h P => ?_
  --> ψ : Cf 26 → ℝ;  h : Sm ψ;  P : Pauli 13 ψ
  --> ⊢ ∃ f, Ge f (((60281000 * Δ - K - 2 * ∑ k ∈ Finset.range 3, nw k) * ∫ (x : Cf 26), ψ x ^ 2) - (60281000 + 26e-5) * ∫ (x : Cf 26), qd ψ x) ∧ ∀ᵐ (x : Cf 26), f x ≤ Hy GV MV x (ψ x) (Dg ψ x)
  have A := Pj_use (w := fun k z => ip (ww k) (‖z-cS‖^2)) (fun k => by fun_prop) (fun k => F.csh (F.eW k.2)) h P (fun z => h1 (z-cS)) (F.ih1 h) fun u p r I => by
    --> u : Space → ℝ;  p : Space → Space;  r : Reg u p
    --> I : Integrable (fun z => h1 (cS + z - cS) (u z) (p z)) volume
    --> ⊢ 0 ≤ (SA * ∫ (z : Space), h1 (cS + z - cS) (u z) (p z)) + ∑ k, (∫ (z : Space), ip (ww ↑k) (‖cS + z - cS‖ ^ 2) * u z) ^ 2
    simp only [add_sub_cancel_left] at I ⊢; /-> I : Integrable (fun z => h1 z (u z) (p z)) volume  ⊢ 0 ≤ (SA * ∫ (z : Space), h1 z (u z) (p z)) + ∑ x, (∫ (z : Space), ip (ww ↑x) (‖z‖ ^ 2) * u z) ^ 2 -/ simpa only [Finset.sum_range] using F.one r I big
  --> A : Ge (fun x => ∑ i, h1 (x i - cS) (ψ x) (Dg ψ x i)) ((-2 * ∑ k, (∫ (z : Space), ip (ww ↑k) (‖z - cS‖ ^ 2) ^ 2) / SA) * ∫ (x : Cf 26), ψ x ^ 2)
  have W : ∑ k : Fin 3, (∫ z, ip (ww k) (‖z-cS‖^2)^2)/SA ≤ ∑ k ∈ Finset.range 3, nw k := by
    rw [Finset.sum_range]; refine Finset.sum_le_sum fun k _ => ?_
    --> k : Fin 3;  x✝ : k ∈ Finset.univ  ⊢ (∫ (z : Space), ip (ww ↑k) (‖z - cS‖ ^ 2) ^ 2) / SA ≤ nw ↑k
    rw [integral_sub_right_eq_self (fun z : Space => ip (ww k) (‖z‖^2)^2)]; /-> ⊢ (∫ (x : Space), ip (ww ↑k) (‖x‖ ^ 2) ^ 2 ∂volume) / SA ≤ nw ↑k -/ exact F.wnorm k.2
  obtain ⟨C, hC⟩ := F.bdd F.eX0
  --> C : ℝ;  hC : ∀ (z : Space), |X0 (‖z‖ ^ 2)| ≤ C
  have cx := F.eX0.d.continuous
  --> cx : Continuous X0
  have B := Ge.sum fun i => Kpos h P i (χ := fun z => ch ‖z-cS‖) (by unfold ch; fun_prop) (C+‖(0.00001:ℝ)‖) (fun z => norm_add_le_of_le (hC _) le_rfl) fun z => by unfold ch; /-> i : Fin 26;  z : Space  ⊢ 0 ≤ X0 (‖z - cS‖ ^ 2) + 1e-5 -/ linarith [F.GX0 (norm_nonneg (z-cS))]
  --> B : Ge (fun x => ∑ i, ch ‖x i - cS‖ * Kr ψ i x) (∑ i, 0)
  refine ⟨_, (((((A.add B).add (Ge.sum fun i => (h.hy i 2).mul (0.00001/4))).add (gec (pv ψ h).1 60281000)).add (gec h.i2 (-K))).add (gec h.iq (-0.00026))).cg (fun _ => rfl) ?_, ae_inj.mono fun x n => ?_⟩
  --> ⊢ … - … ≤ ((((-2 * ∑ k, (∫ (z : Space), ip (ww ↑k) (‖z - cS‖ ^ 2) ^ 2) / SA) * ∫ (x : Cf 26), ψ x ^ 2) + ∑ i, 0 + ∑ i, 1e-5 / 4 * 0 + 60281000 * ∫ (x : Cf 26), spreadCharge 16 cS 72e-6 x * ψ x ^ 2) + -K * ∫ (x : Cf 26), ψ x ^ 2) + -26e-5 * ∫ (x : Cf (25 + 1)), qd ψ x
  · simp only [mul_zero, Finset.sum_const_zero]
    --> ⊢ … ≤ ((… + 0 + 0 + …) + -K * ∫ (x : Cf 26), ψ x ^ 2) + …
    linarith [H ψ h P, mul_le_mul_of_nonneg_right W (show 0 ≤ ∫ x, ψ x^2 by positivity)]
  --> x : Cf 26;  n : ∀ (i j : Fin 26), i ≠ j → x i ≠ x j
  --> ⊢ ∑ i, h1 (x i - cS) (ψ x) (Dg ψ x i) + ∑ i, ch ‖x i - cS‖ * Kr ψ i x + ∑ i, 1e-5 / 4 * (‖Dg ψ x i‖ ^ 2 + (27 * 2) ^ 2 * ψ x ^ 2 - 2 * 2 * (Att (x i) * ψ x ^ 2)) + 60281000 * (spreadCharge 16 cS 72e-6 x * ψ x ^ 2) + -K * ψ x ^ 2 + -26e-5 * qd ψ x ≤ Hy GV MV x (ψ x) (Dg ψ x)
  have p := mul_le_mul_of_nonneg_right (F.pairs n) (sq_nonneg (ψ x))
  --> p : (∑ i, st (fun i => vv (blk i)) ‖x i - cS‖ - ((∑ k ∈ Finset.range 7, cc k ^ 2) / 2 + 338 / 32)) * ψ x ^ 2 ≤ ((∑ i, ∑ j, ⟪x i - x j, GV (x i) - GV (x j)⟫ / ‖x i - x j‖ ^ 3) / 2 + ∑ i, ch ‖x i - cS‖ * ∑ j, 1 / ‖x i - x j‖) * ψ x ^ 2
  have q := Finset.sum_le_sum (s := .univ) fun i _ => show
      h1 (x i-cS) (ψ x) (Dg ψ x i) + ch ‖x i-cS‖*Kr ψ i x + 0.00001/4*(‖Dg ψ x i‖^2+(27*2)^2*ψ x^2-2*2*(Att (x i)*ψ x^2)) + (Fo GV (x i) + dV ‖x i-cS‖*60281000 + ch ‖x i-cS‖*∑ j, 1/‖x i-x j‖)*ψ x^2
      ≤ (X0 (‖x i-cS‖^2)+0.00001)*qd ψ x + (⟪Dg ψ x i, fderiv ℝ GV (x i) (Dg ψ x i)⟫ + ψ x*fderiv ℝ MV (x i) (Dg ψ x i)) + (st (fun i => vv (blk i)) ‖x i-cS‖ + mu + 0.00729)*ψ x^2 by
    rw [F.dG, F.dM, inner_sub_right _ (_ • _), inner_smul_right, inner_smul_right, real_inner_self_eq_norm_sq]
    --> ⊢ … ≤ … + (G0 (‖x i - cS‖ ^ 2) * ‖Dg ψ x i‖ ^ 2 - 2 * G1 (‖x i - cS‖ ^ 2) * ⟪Dg ψ x i, x i - cS⟫ * ⟪Dg ψ x i, x i - cS⟫ + ψ x * ((2 * ‖x i - cS‖ ^ 2 * G2 (‖x i - cS‖ ^ 2) - 5 * G1 (‖x i - cS‖ ^ 2) - X1 (‖x i - cS‖ ^ 2)) * ⟪Dg ψ x i, x i - cS⟫)) + …
    unfold h1 k1 Kr ch; linear_combination ψ x^2 * F.nuc (x i)
  simp only [Hy, Bf, F.tr, spr, qd, hK, Finset.sum_add_distrib, ← Finset.sum_mul, Finset.sum_const, Finset.card_fin, nsmul_eq_mul] at q ⊢
  push_cast at q; linarith only [p, q]
end Facts
end PartG
theorem main : Facts → Claim (0) ∧ ¬Claim (0.00035428646) :=
  fun F => F.final (by norm_num) F.2.2.2.2.2.2.2.2.2.2.2.2.2.1 F.2.2.2.2.2.2.2.2.2.2.1
```
